# Electron affinity of BeLiNH₂: bounds proved in Lean

## Problem

I want rigorous lower and upper bounds on the electron affinity of the molecule BeLiNH₂ (SMILES [Li][NH][BeH]), in hartree. That is the ground-state energy with 16 electrons minus that with 17, at the same positions of the nuclei. The Hamiltonian is the nonrelativistic Coulomb one, with fixed point nuclei, and each energy includes their repulsion. The Lean file below gives their positions in bohr. Each energy is the infimum over states of every spin, whether or not all the electrons are bound.

## Result

The exact value is between 0 and 1.2521.

## The claim in Lean 4

```lean
import Mathlib

open MeasureTheory

abbrev Space := EuclideanSpace ℝ (Fin 3)

/-- `N` quantum particles: their masses, their potential energy, and a condition on their wave function. -/
structure Particles (N : ℕ) where
  mass : Fin N → ℝ
  potential : (Fin N → Space) → ℝ
  Allowed : ((Fin N → Space) → ℝ) → Prop

def Particles.IsState {N : ℕ} (S : Particles N) (ψ : (Fin N → Space) → ℝ) : Prop :=
  ContDiff ℝ (⊤ : ℕ∞) ψ ∧ HasCompactSupport ψ ∧ S.Allowed ψ ∧ ∫ x, ψ x ^ 2 = 1

noncomputable def kinetic {N : ℕ} (mass : Fin N → ℝ) (ψ : (Fin N → Space) → ℝ)
    (x : Fin N → Space) : ℝ :=
  ∑ i, ∑ k, fderiv ℝ ψ x (Pi.single i (EuclideanSpace.single k 1)) ^ 2 / (2 * mass i)

noncomputable def Particles.energy {N : ℕ} (S : Particles N) (ψ : (Fin N → Space) → ℝ) : ℝ :=
  ∫ x, (kinetic S.mass ψ x + S.potential x * ψ x ^ 2)

noncomputable def Particles.groundEnergy {N : ℕ} (S : Particles N) : ℝ :=
  sInf (S.energy '' {ψ | S.IsState ψ})

/-- The Pauli principle for electrons, of which the first `up` have spin up and the rest spin down. -/
def Pauli {N : ℕ} (up : ℕ) (ψ : (Fin N → Space) → ℝ) : Prop :=
  ∀ i j : Fin N, i ≠ j → (i.val < up ↔ j.val < up) → ∀ x, ψ (x ∘ Equiv.swap i j) = -ψ x

/-- The Coulomb energy of electrons at `x`, among nuclei given as (charge, position). -/
noncomputable def coulomb {N : ℕ} (nuclei : List (ℝ × Space)) (x : Fin N → Space) : ℝ :=
  ∑ i, ((∑ j ∈ Finset.Iio i, 1 / ‖x i - x j‖) - (nuclei.map fun n => n.1 / ‖x i - n.2‖).sum)

/-- The Coulomb repulsion of the nuclei, with each pair counted once. -/
noncomputable def nuclearRepulsion : List (ℝ × Space) → ℝ
  | [] => 0
  | n :: rest => (rest.map fun m => n.1 * m.1 / ‖n.2 - m.2‖).sum + nuclearRepulsion rest

/-- `N` electrons, `up` of them with spin up, among fixed nuclei. -/
noncomputable def molecule (N up : ℕ) (nuclei : List (ℝ × Space)) : Particles N where
  mass _ := 1
  potential x := coulomb nuclei x + nuclearRepulsion nuclei
  Allowed := Pauli up

/-- The same particles, with a further condition on their wave function. -/
def Particles.restrict {N : ℕ} (S : Particles N) (P : ((Fin N → Space) → ℝ) → Prop) : Particles N :=
  { S with Allowed := fun ψ => S.Allowed ψ ∧ P ψ }

/-- The same particles, with `V` added to their potential energy. -/
def Particles.perturb {N : ℕ} (S : Particles N) (V : (Fin N → Space) → ℝ) : Particles N :=
  { S with potential := fun x => S.potential x + V x }

/-- The energy levels, by the min-max principle. They are counted from 0, with multiplicity. -/
noncomputable def Particles.level {N : ℕ} (S : Particles N) (k : ℕ) : ℝ :=
  sInf {E | ∃ ψ : Fin (k + 1) → (Fin N → Space) → ℝ, ∀ c : Fin (k + 1) → ℝ, ∑ a, c a ^ 2 = 1 →
    S.IsState (∑ a, c a • ψ a) ∧ S.energy (∑ a, c a • ψ a) ≤ E}

noncomputable def mean {N : ℕ} (f ψ : (Fin N → Space) → ℝ) : ℝ :=
  ∫ x, f x * ψ x ^ 2

/-- The value of `A` in the ground state, or its least value if there are several: the lower limit of
`A ψ` as the energy of `ψ` tends to the lowest. -/
noncomputable def Particles.groundValue {N : ℕ} (S : Particles N) (A : ((Fin N → Space) → ℝ) → ℝ) : ℝ :=
  sSup {a | ∃ ε > 0, ∀ ψ, S.IsState ψ → S.energy ψ ≤ S.groundEnergy + ε → a ≤ A ψ}

noncomputable def nuclei : List (ℝ × Space) :=
  [(3, !₂[3.078, 1.452, 0]), (7, !₂[0.45, -0.647, 0]), (4, !₂[-2.193, 0.302, 0]),
   (1, !₂[0.812, -2.544, 0]), (1, !₂[-4.422, 1.505, 0])]

noncomputable def quantity : ℝ :=
  (molecule 16 8 nuclei).groundEnergy
    - (molecule 17 9 nuclei).groundEnergy

def Claim (bound : ℝ) : Prop :=
  bound ≤ quantity
```

## Numerical facts

These assertions were checked in ball arithmetic. The proof assumes them, as the proposition `Facts` about exact real numbers, with their definitions in the namespace `Numerics`. A body of `...` stands for an array in the certificate.

```python
def par(i: Nat) -> Nat: ...
def rp(i: Nat) -> Real: ...
def bx(j: Nat, d: Nat) -> Nat: ...
def cn(c: Nat, k: Nat) -> Nat: ...
def nx(i: Nat, d: Nat) -> Nat: ...
def hx(j: Nat, d: Nat) -> Nat: ...
def hco(j: Nat) -> Real: ...
def gi(i: Nat) -> Nat: ...
def ph(i: Nat, k: Nat) -> Nat: ...
def pb(i: Nat) -> Nat: ...
def lam(c: Nat) -> Real: ...
def ak(k: Nat, c: Nat) -> Real: ...
def slot(c: Nat, d: Nat, e: Nat, k: Nat) -> Nat: ...
def fv(p: Nat) -> Nat: ...
def own(p: Nat) -> Nat: ...
def blk(p: Nat) -> Nat: ...
def fo(t: Nat) -> Nat: ...
def fe(t: Nat) -> Nat: ...
def fb(t: Nat) -> Nat: ...
def xo(t: Nat) -> Nat: ...
def ch(t: Nat, s: Nat) -> Nat: ...
def rg(t: Nat, s: Nat) -> Nat: ...
nc = par(0)
nn = par(1)
nh = par(2)
nr = par(3)
nk = par(4)
nv = par(5)
root = par(6)
def cm(k: Nat, i: Nat) -> Real: ...
II = rp(0)
mu = rp(1)
gE = rp(2)
assert II <= 1.2521
def bit(k: Nat, d: Nat) -> Nat:
    return k % 2 if d == 0 else k // 2 % 2 if d == 1 else k // 4
def sb(k: Nat, d: Nat, e: Nat) -> Nat:
    return k // 2 * 2 + e if d == 0 else k // 4 * 4 + k % 2 + 2 * e if d == 1 else k % 4 + 4 * e
def cx(c: Nat, k: Nat, d: Nat) -> Nat:
    return bx(c, d) + bx(c, 3) * bit(k, d)
@table(nc)
def hh(c: Nat) -> Real:
    return bx(c, 3) / 256
@table(nv, 3)
def lo(c: Nat, d: Nat) -> Real:
    return bx(c, d) / 256 - 64

# The cubes tile the box.
assert all(bx(c, d) + bx(c, 3) <= 32768 and bx(c, d + 3) == bx(c, 3) and 0 < bx(c, 3) for c in range(nc) for d in range(3))
def sep(c: Nat, e: Nat, d: Nat) -> Nat:
    return min(bx(c, d) + bx(c, 3) - bx(e, d), bx(e, d) + bx(e, 3) - bx(c, d))
assert all(sep(c, e, 0) == 0 or sep(c, e, 1) == 0 or sep(c, e, 2) == 0 for c in range(nc) for e in range(c))
assert sum(bx(c, 3) ** 3 for c in range(nc)) == 35184372088832

# The weight g is a sum of hats, trilinear on each cube.
def hat(j: Nat, d: Nat, x: Nat) -> Nat:
    return min(x - hx(j, d), hx(j, d) + 2 * hx(j, 3) - x)
def ov(j: Nat, c: Nat, d: Nat) -> Nat:
    return min(bx(c, d) + bx(c, 3) - hx(j, d), hx(j, d) + 2 * hx(j, 3) - bx(c, d))
@table(nn)
def gr(i: Nat) -> Real:
    return gE + sum(hco(j) * real(hat(j, 0, nx(i, 0)) * hat(j, 1, nx(i, 1)) * hat(j, 2, nx(i, 2))) for j in range(nh))
assert all(hx(j, d) + 2 * hx(j, 3) <= 32768 for j in range(nh) for d in range(3))
assert all(ov(j, c, 0) == 0 or ov(j, c, 1) == 0 or ov(j, c, 2) == 0 or all(bx(c, d) + bx(c, 3) <= hx(j, d) + e * hx(j, 3) or hx(j, d) + e * hx(j, 3) <= bx(c, d) for d in range(3) for e in range(3)) for c in range(nc) for j in range(nh))
assert all(0.000001 <= gr(cn(c, k)) and gi(cn(c, k)) <= 67108864 * gr(cn(c, k)) and all(nx(cn(c, k), d) == cx(c, k, d) for d in range(3)) for c in range(nc) for k in range(8))
def phi(i: Nat, k: Nat) -> Real:
    return ph(i, k) / 65536 - 16
def al(i: Nat) -> Real:
    return sum(16 * phi(i, k) + 128 for k in range(nr)) - pb(i) / 4294967296
@table(nn)
def wn(i: Nat) -> Real:
    return 16 * al(i) - sum(phi(i, k) ** 2 for k in range(nr)) / 2
assert 0.000001 <= gE and all(gE * (16 / 59 - II) + mu <= wn(cn(nc, k)) for k in range(8))
assert show(2 * sum(hh(c) ** 3 * (ak(k, c) ** 2 * (sum(gr(cn(c, l)) for l in range(8)) / 8)) for k in range(nk) for c in range(nc))) < show(17 * mu)

# Harmonic means of the shifted one-body potential.
def dg(c: Nat, k: Nat, d: Nat) -> Real:
    return (gr(cn(c, sb(k, d, 1))) - gr(cn(c, sb(k, d, 0)))) / hh(c)
@table(nc, 2, 8)
def wg(c: Nat, j: Nat, k: Nat) -> Real:
    return wn(cn(c, k)) - mu - sum(dg(c, k, d) ** 2 / gr(cn(c, k)) for d in range(3)) / 8 if j == 0 else gr(cn(c, k))
def lerp(t: Real, a: Real, b: Real) -> Real:
    return a + t * (b - a)
def tri(c: Nat, j: Nat, s: Real, t: Real, u: Real) -> Real:
    return lerp(u, lerp(t, lerp(s, wg(c, j, 0), wg(c, j, 1)), lerp(s, wg(c, j, 2), wg(c, j, 3))), lerp(t, lerp(s, wg(c, j, 4), wg(c, j, 5)), lerp(s, wg(c, j, 6), wg(c, j, 7))))
def nz(a: Nat) -> Nat:
    return 3 if a == 0 else 7 if a == 1 else 4 if a == 2 else 1
@table(5)
def rx(a: Nat) -> Real:
    return 3.078 if a == 0 else 0.45 if a == 1 else -2.193 if a == 2 else 0.812 if a == 3 else -4.422
@table(5)
def ry(a: Nat) -> Real:
    return 1.452 if a == 0 else -0.647 if a == 1 else 0.302 if a == 2 else -2.544 if a == 3 else 1.505
def gap(x: Real, h: Real) -> Real:
    return max(0, max(x, -(x + h))) ** 2
def mx8(a: Real, b: Real, c: Real, d: Real, e: Real, f: Real, g: Real, h: Real) -> Real:
    return max(a, max(b, max(c, max(d, max(e, max(f, max(g, h))))))) - min(a, min(b, min(c, min(d, min(e, min(f, min(g, h)))))))
# A negative value signals failure.
def leaf(c: Nat, s: Real, t: Real, u: Real, e: Real) -> Real:
    h = hh(c) * e
    x = lo(c, 0) + hh(c) * s
    y = lo(c, 1) + hh(c) * t
    z = lo(c, 2) + hh(c) * u
    @table(8)
    def g(k: Nat) -> Real:
        return tri(c, 1, s + e * bit(k, 0), t + e * bit(k, 1), u + e * bit(k, 2))
    @table(8)
    def q(k: Nat) -> Real:
        return tri(c, 0, s + e * bit(k, 0), t + e * bit(k, 1), u + e * bit(k, 2)) / g(k)
    @table(5)
    def rm(a: Nat) -> Real:
        return sqrt(gap(x - rx(a), h) + gap(y - ry(a), h) + gap(z, h))
    og = mx8(g(0), g(1), g(2), g(3), g(4), g(5), g(6), g(7))
    gm = min(g(0), min(g(1), min(g(2), min(g(3), min(g(4), min(g(5), min(g(6), g(7))))))))
    er = mx8(q(0), q(1), q(2), q(3), q(4), q(5), q(6), q(7)) * og / 4 / gm
    @table(8)
    def v(k: Nat) -> Real:
        return II + lam(c) + q(k) - er - sum(nz(a) * (1 / max(rm(a), 1 / 16000) if rm(a) < 1.01 * h else 1 / sqrt((x - rx(a) + h * bit(k, 0)) ** 2 + (y - ry(a) + h * bit(k, 1)) ** 2 + (z + h * bit(k, 2)) ** 2) + 3 * h ** 2 / (8 * rm(a) ** 3)) for a in range(5))
    return sum(1 / v(k) for k in range(8)) / 8 if 0.000001 <= gm and sum((0 if 0 < v(k) else 1) for k in range(8)) == 0 else -1
def fine(c: Nat, s: Real, t: Real, u: Real, e: Real) -> Nat:
    return 1 if e < 0.26 and sum((0 if 201 * (hh(c) * e) ** 2 < (lo(c, 0) + hh(c) * (s + e / 2) - rx(a)) ** 2 + (lo(c, 1) + hh(c) * (t + e / 2) - ry(a)) ** 2 + (lo(c, 2) + hh(c) * (u + e / 2)) ** 2 else 1) for a in range(5)) == 0 else 0
def harm(n: Nat, c: Nat, s: Real, t: Real, u: Real, e: Real) -> Real:
    f = fine(c, s, t, u, e)
    @table(8)
    def v(k: Nat) -> Real:
        return 0 if n == 0 else 0 if f == 1 else harm(n - 1, c, s + e / 2 * bit(k, 0), t + e / 2 * bit(k, 1), u + e / 2 * bit(k, 2), e / 2)
    return sum(v(k) for k in range(8)) / 8 if sum((0 if 0 < v(k) else 1) for k in range(8)) == 0 else leaf(c, s, t, u, e)
@table(nc)
def HM(c: Nat) -> Real:
    return harm(5, c, 0, 0, 0, 1)
@table(nc)
def kap(c: Nat) -> Real:
    return (0.499 - lam(c) * hh(c) ** 2 / 9) * hh(c)
assert all(0 < HM(c) and 0 <= lam(c) and 0 <= kap(c) for c in range(nc))

# Face variables.
def fl(c: Nat, d: Nat, a: Nat) -> Nat:
    return 0 if a == d else bx(c, 3)
def fs(c: Nat, d: Nat, e: Nat, a: Nat) -> Nat:
    return bx(slot(c, d, e, 0), a + 3)
assert nc <= nv and all(slot(c, d, e, k) < nv and bx(slot(c, d, e, k), a + 3) == fs(c, d, e, a) and (fs(c, d, e, a) == fl(c, d, a) or 2 * fs(c, d, e, a) == fl(c, d, a)) and bx(slot(c, d, e, k), a) + fs(c, d, e, a) * bit(k, a) == bx(c, a) + (bx(c, 3) * e if a == d else 0) + fl(c, d, a) * bit(k, a) for c in range(nc) for d in range(3) for e in range(2) for k in range(8) for a in range(3))

# Multifrontal positivity certificate. The proof uses nothing about iv, rnd and XX beyond the assertions.
def ind(a: Nat, b: Nat) -> Nat:
    return 1 if a == b else 0
def cnt(o: Nat, m: Nat, v: Nat) -> Nat:
    return sum(ind(fv(o + i), v) for i in range(m))
def fm(t: Nat) -> Nat:
    return fe(t) + fb(t)
def bo(t: Nat) -> Nat:
    return fo(t) + fe(t)
def fc(c: Nat, d: Nat, e: Nat, v: Nat) -> Real:
    return sum(ind(v, slot(c, d, e, k)) for k in range(8)) / 8
def lf(c: Nat, v: Nat, w: Nat) -> Real:
    return kap(c) * sum((fc(c, d, 1, v) - fc(c, d, 0, v)) * (fc(c, d, 1, w) - fc(c, d, 0, w)) + 3 * ((fc(c, d, 0, v) + fc(c, d, 1, v) - 2 * real(ind(v, c))) * (fc(c, d, 0, w) + fc(c, d, 1, w) - 2 * real(ind(w, c)))) for d in range(3)) + hh(c) ** 3 * (real(ind(v, c)) * ((1 / HM(c) - lam(c)) * ind(w, c) + 2 * sum(ak(k, c) * ind(w, nv + k) for k in range(nk))))
@table(2, par(7))
def iv(s: Nat, p: Nat) -> Nat:
    t = ch(own(p), s)
    return fb(t) - sum((fb(t) - a) * ind(fv(p), fv(bo(t) + a)) for a in range(fb(t)))
def pos(t: Nat, a: Nat, b: Nat) -> Nat:
    return xo(t) + (fe(t) + max(a, b)) * fm(t) + fe(t) + min(a, b)
@table(60)
def step(n: Nat) -> Real:
    return 2 ** n / 2 ** 45
def rnd(n: Nat, x: Real, a: Real) -> Real:
    b = a + step(n)
    return a if n == 0 else rnd(n - 1, x, a if x < b else b)
@table(nc, 33, 33)
def LFT(t: Nat, i: Nat, j: Nat) -> Real:
    return (lf(t, fv(fo(t) + i), fv(fo(t) + j)) + lf(t, fv(fo(t) + j), fv(fo(t) + i))) / 2 if j <= i and i < fm(t) else 0
@table(par(8))
def XX(q: Nat) -> Real:
    t = blk(q // 128)
    m = fm(t)
    i = (q - xo(t)) // m
    j = (q - xo(t)) % m
    a = xo(t) + i * m
    b = xo(t) + j * m
    def get(p: Nat) -> Real:
        return XX(p) if p < q else 0
    def kid(s: Nat) -> Real:
        return get(pos(ch(t, s), iv(s, fo(t) + i), iv(s, fo(t) + j))) if max(iv(s, fo(t) + i), iv(s, fo(t) + j)) < fb(ch(t, s)) else 0
    n = min(j, fe(t))
    v = 0 if i < j or m <= i else (LFT(t, i, j) if t < nc else kid(0) + kid(1)) - (0.000000001 if i == j else 0) - sum(get(a + 343 * x + 49 * y + 7 * z + k) * get(b + 343 * x + 49 * y + 7 * z + k) for x in range((n + 342) // 343) for y in range(min(7, (n + 48 - 343 * x) // 49)) for z in range(min(7, (n + 6 - 343 * x - 49 * y) // 7)) for k in range(min(7, n - 343 * x - 49 * y - 7 * z)))
    return v if i < j or m <= i or fe(t) <= j else rnd(56, sqrt(v) if i == j else v / get(b + j), 1 / 2 ** 49 - 2048)
def em(t: Nat, a: Nat, b: Nat) -> Real:
    return XX(pos(t, a, b)) if a < fb(t) and b < fb(t) else 0
def ow(t: Nat, i: Nat) -> Nat:
    return fb(t) if i < fe(t) else i - fe(t)
assert all(rg(c, 0) == c and rg(c, 1) == c + 1 and cnt(fo(c), fm(c), c) == 1 and all(cnt(fo(c), fm(c), nv + k) == 1 for k in range(nk)) and all(cnt(fo(c), fm(c), slot(c, d, e, k)) == 1 for d in range(3) for e in range(2) for k in range(8)) and psd(fm(c), lambda i, j: lf(c, fv(fo(c) + i), fv(fo(c) + j)) - em(c, ow(c, i), ow(c, j))) for c in range(nc))
def rr(k: Nat, i: Nat) -> Real:
    return real(ind(fv(bo(root) + i), nv + k)) - (cm(k, i) if fv(bo(root) + i) < nv else 0)
assert rg(root, 0) == 0 and rg(root, 1) == nc and all(cnt(bo(root), fb(root), nv + k) == 1 for k in range(nk)) and psd(fb(root), lambda i, j: XX(pos(root, i, j)) + sum(1000000 * (rr(k, i) * rr(k, j)) - real(ind(fv(bo(root) + i), nv + k)) * real(ind(fv(bo(root) + j), nv + k)) for k in range(nk)))
assert all(t < nc or (rg(t, 0) == rg(ch(t, 0), 0) and rg(ch(t, 0), 1) == rg(ch(t, 1), 0) and rg(t, 1) == rg(ch(t, 1), 1) and all(ch(t, s) < t and all(cnt(fo(t), fm(t), fv(bo(ch(t, s)) + a)) == 1 and all(ind(iv(s, fo(t) + i), a) == ind(fv(fo(t) + i), fv(bo(ch(t, s)) + a)) for i in range(fm(t))) for a in range(fb(ch(t, s)))) for s in range(2)) and psd(fm(t), lambda i, j: em(ch(t, 0), iv(0, fo(t) + i), iv(0, fo(t) + j)) + em(ch(t, 1), iv(1, fo(t) + i), iv(1, fo(t) + j)) - em(t, ow(t, i), ow(t, j)))) for t in range(root + 1))

# The pair inequality.
@table(nn, nn)
def KK(i: Nat, j: Nat) -> Nat:
    return (sum(ph(i, k) * ph(j, k) for k in range(nr)) + 65535 - (pb(i) + pb(j))) // 65536
assert all(KK(cn(nc, k), cn(c, l)) == 0 for c in range(nc + 1) for k in range(8) for l in range(8))
def mm(v: Nat, x: Nat, y: Nat, h: Nat, g: Nat, a0: Nat, a1: Nat, b0: Nat, b1: Nat) -> Nat:
    return max(4 * v * x + h * (a0 - a1) + g * (b1 - b0) - 4 * v * y, 4 * v * y + h * (a1 - a0) + g * (b0 - b1) - 4 * v * x)
def sqn(a: Nat) -> Nat:
    return a * a
def pair(c: Nat, e: Nat) -> Nat:
    @table(8, 8)
    def v(k: Nat, l: Nat) -> Nat:
        return KK(cn(c, k), cn(e, l))
    def f(k: Nat, l: Nat, d: Nat) -> Nat:
        return sqn(mm(v(k, l), cx(c, k, d), cx(e, l, d), bx(c, 3), bx(e, 3), v(sb(k, d, 0), l), v(sb(k, d, 1), l), v(k, sb(l, d, 0)), v(k, sb(l, d, 1))))
    return 1 if all(f(k, l, 0) + f(k, l, 1) + f(k, l, 2) <= sqn(gi(cn(c, k)) + gi(cn(e, l))) for k in range(8) for l in range(8)) else 0
assert all(pair(c, e) == 1 for c in range(nc) for e in range(c + 1))
```

The certificate's arrays, by value or by size: par = [9878, 13941, 6564, 64, 8, 43199, 19754, 575693, 82790016]; bx: 43199 × 6; cn: 9879 × 8; nx: 13941 × 3; hx: 6564 × 4; gi: 13941; ph: 13941 × 64; pb: 13941; slot: 9878 × 3 × 2 × 8; fv: 575693; own: 575693; blk: 646797; fo: 19755; fe: 19755; fb: 19755; xo: 19755; ch: 19755 × 2; rg: 19755 × 2; rp = [1.2486999999989998, 0.18788591689069734, 4.794317699704678]; hco: 6564; lam: 9878; ak: 8 × 9878; cm: 8 × 146.

The calls to `show` printed:

```text
[3.194060587141854701265231 +/- 1.43e-25]
[3.193636108306788774542918 +/- 1.05e-26]
```

## Proof

Comments that start with `-->` or `/->` are Lean's own output: what is new in the first goal and its hypotheses before the next tactic, apart from very long entries. In them, … is a subterm that hasn't changed since that goal or hypothesis was last shown.

```lean
section
namespace EA
lemma fa0 (F : Facts) : (Numerics.«II» ≤ (1.2521 : ℝ)) := le_trans F.1 (by norm_num)

-- Left out here: 18 repetitive declarations (fa1, fa2, fa3, …, TS).
end EA
open MeasureTheory
noncomputable section
namespace EA
open Function
section Gen
variable {E : Type*} [NormedAddCommGroup E] [NormedSpace ℝ E]
abbrev T (f : E → ℝ) := f ∈ TS E
def D (v : E) (f : E → ℝ) (x : E) := fderiv ℝ f x v
variable {f g : E → ℝ}
lemma Sm.df (h : Sm f) (x) : DifferentiableAt ℝ f x := h.differentiable (by simp) x
lemma Sm.d (h : Sm f) (v) : Sm (D v f) := (h.fderiv_right (by simp)).clm_apply contDiff_const
lemma T.d (h : T f) (v) : T (D v f) := ⟨h.1.d v, h.2.fderiv_apply ℝ v⟩
lemma T.c (h : T f) : Continuous f := h.1.continuous
lemma T.ml (h : T f) (k : Sm g) : T (fun x => g x * f x) := ⟨k.mul h.1, h.2.mul_left⟩
lemma T.mul (h : T f) (k : T g) : T (fun x => f x * g x) := k.ml h.1
lemma T.sq (h : T f) : T (fun x => f x ^ 2) := by simpa only [pow_two] using h.mul h
lemma D_mul (h : Sm f) (k : Sm g) (v x) : D v (fun x => f x * g x) x = D v f x * g x + f x * D v g x := by
  simp [D, fderiv_fun_mul (h.df x) (k.df x)]; ring
lemma D_add (h : Sm f) (k : Sm g) (v x) : D v (f + g) x = D v f x + D v g x := by
  simp [D, fderiv_add (h.df x) (k.df x)]
lemma D_smul (h : Sm f) (c : ℝ) (v x) : D v (c • f) x = c * D v f x := by
  simp [D, fderiv_const_smul (h.df x)]
lemma D_comp {F : Type*} [NormedAddCommGroup F] [NormedSpace ℝ F] (h : Sm f) (L : F →L[ℝ] E) (v x) :
    D v (fun x => f (L x)) x = D (L v) f (L x) :=
  congrArg (· v) ((h.df _).hasFDerivAt.comp x L.hasFDerivAt).fderiv
variable [MeasureSpace E] [BorelSpace E] [IsFiniteMeasureOnCompacts (volume : Measure E)]
lemma T.i (h : T f) : Integrable f := h.c.integrable_of_hasCompactSupport h.2
def BM {α : Type*} [MeasurableSpace α] (f : α → ℝ) := Measurable f ∧ ∃ C, ∀ x, |f x| ≤ C
lemma T.b (h : T f) : BM f := ⟨h.c.measurable, h.2.exists_bound_of_continuous h.c⟩
end Gen
lemma BM.im {α : Type*} [MeasureSpace α] {f g : α → ℝ} (h : BM f) (k : Integrable g) : Integrable fun x => f x * g x := by
  obtain ⟨m, C, h⟩ := h
  exact k.bdd_mul m.aestronglyMeasurable (.of_forall h)
lemma BM.mul {α : Type*} [MeasurableSpace α] {f g : α → ℝ} (h : BM f) (k : BM g) : BM fun x => f x * g x := by
  obtain ⟨m, C, h⟩ := h
  obtain ⟨m', C', k⟩ := k
  exact ⟨m.mul m', C*C', fun x => by rw [abs_mul]; exact mul_le_mul (h x) (k x) (abs_nonneg _) ((abs_nonneg _).trans (h x))⟩
variable {n : ℕ}
lemma BM.at {f : Space → ℝ} (h : BM f) (i : Fin n) : BM fun x : Cf n => f (x i) :=
  ⟨h.1.comp (measurable_pi_apply i), h.2.imp fun _ h _ => h _⟩
lemma Sm.at {f : Space → ℝ} (h : Sm f) (i : Fin n) : Sm fun x : Cf n => f (x i) := h.comp (contDiff_apply ℝ _ i)

def ins (i : Fin (n+1)) (z : Cf n) (y : Space) : Cf (n+1) := i.insertNth y z
@[simp] lemma ins_same (i : Fin (n+1)) (z y) : ins i z y i = y := by simp [ins]
@[simp] lemma ins_ab (i : Fin (n+1)) (z y j) : ins i z y (i.succAbove j) = z j := by simp [ins]
lemma ins_up (i : Fin (n+1)) (z y y') : update (ins i z y) i y' = ins i z y' := by simp [ins]
lemma ins_eq (i : Fin (n+1)) (z) : ins i z = update (ins i z 0) i := by funext y; /-> y : Space  ⊢ ins i z y = update (ins i z 0) i y -/ rw [ins_up]
lemma ins_int (i : Fin (n+1)) (F : Cf (n+1) → ℝ) :
    Integrable (fun p : Space × Cf n => F (ins i p.2 p.1)) (volume.prod volume) ↔ Integrable F :=
  (volume_preserving_piFinSuccAbove (fun _ => Space) i).symm.integrable_comp_emb (MeasurableEquiv.measurableEmbedding _)
lemma sl_int (i : Fin (n+1)) {F : Cf (n+1) → ℝ} (h : Integrable F) : Integrable fun z => ∫ y, F (ins i z y) :=
  ((ins_int i F).2 h).integral_prod_right
lemma sl_eq (i : Fin (n+1)) {F : Cf (n+1) → ℝ} (h : Integrable F) : ∫ x, F x = ∫ z, ∫ y, F (ins i z y) :=
  ((volume_preserving_piFinSuccAbove (fun _ => Space) i).symm.integral_comp' F).symm.trans
    (integral_prod_symm _ ((ins_int i F).2 h))
lemma sl_eq' (i : Fin (n+1)) {F : Cf (n+1) → ℝ} (h : Integrable F) : ∫ x, F x = ∫ y, ∫ z, F (ins i z y) :=
  (sl_eq i h).trans (integral_integral_swap (f := fun y z => F (ins i z y)) ((ins_int i F).2 h)).symm
lemma cs_comp {α β : Type*} [TopologicalSpace α] [T2Space α] [TopologicalSpace β] {f : β → ℝ} (h : HasCompactSupport f)
    (a : α → β) (b : β → α) (c : Continuous b) (e : ∀ x, b (a x) = x) : HasCompactSupport fun x => f (a x) :=
  .intro (h.image c) fun x hx => by_contra fun k => hx ⟨a x, subset_tsupport _ k, e x⟩
lemma T.sl {f : Cf (n+1) → ℝ} (h : T f) (i z) : T fun y => f (ins i z y) :=
  ⟨h.1.comp (by rw [ins_eq]; exact contDiff_update _ _ _), cs_comp h.2 _ (· i) (by fun_prop) (by simp)⟩
lemma D_sl {f : Cf (n+1) → ℝ} (h : T f) (i z v y) : D v (fun y => f (ins i z y)) y = D (Pi.single i v) f (ins i z y) := by
  unfold D
  --> ⊢ (fderiv ℝ (fun y => f (ins i z y)) y) v = (fderiv ℝ f (ins i z y)) (Pi.single i v)
  rw [← ((h.sl i z).1.df y).lineDeriv_eq_fderiv, ← (h.1.df _).lineDeriv_eq_fderiv]
  --> ⊢ lineDeriv ℝ (fun y => f (ins i z y)) y v = lineDeriv ℝ f (ins i z y) (Pi.single i v)
  unfold lineDeriv; congr 1; funext t; beta_reduce; congr 1; funext j
  --> t : ℝ;  j : Fin (n + 1)  ⊢ ins i z (y + t • v) j = (ins i z y + t • Pi.single i v) j
  induction j using i.succAboveCases <;> simp
lemma T.sl' {f : Cf (n+1) → ℝ} (h : T f) (i y) : T fun z => f (ins i z y) := by
  refine ⟨h.1.comp (contDiff_pi.2 fun j => ?_), cs_comp h.2 _ (fun x j => x (i.succAbove j)) (by fun_prop) (by simp)⟩
  --> j : Fin (n + 1)  ⊢ ContDiff ℝ ↑⊤ fun x => ins i x y j
  induction j using i.succAboveCases <;> simp <;> fun_prop
lemma D_sl' {f : Cf (n+1) → ℝ} (h : T f) (i z k v y) :
    D (Pi.single k v) (fun z => f (ins i z y)) z = D (Pi.single (i.succAbove k) v) f (ins i z y) := by
  unfold D
  --> ⊢ (fderiv ℝ (fun z => f (ins i z y)) z) (Pi.single k v) = (fderiv ℝ f (ins i z y)) (Pi.single (i.succAbove k) v)
  rw [← ((h.sl' i y).1.df z).lineDeriv_eq_fderiv, ← (h.1.df _).lineDeriv_eq_fderiv]
  --> ⊢ lineDeriv ℝ (fun z => f (ins i z y)) z (Pi.single k v) = lineDeriv ℝ f (ins i z y) (Pi.single (i.succAbove k) v)
  unfold lineDeriv; congr 1; funext t; beta_reduce; congr 1; funext j
  --> t : ℝ;  j : Fin (n + 1)
  --> ⊢ ins i (z + t • Pi.single k v) y j = (ins i z y + t • Pi.single (i.succAbove k) v) j
  induction j using i.succAboveCases <;> simp [Pi.single_apply]
def ee (k : Fin 3) : Space := EuclideanSpace.single k 1
def G1 (f : Space → ℝ) (x : Space) := ∑ k, D (ee k) f x ^ 2
def Gi (i : Fin n) (f : Cf n → ℝ) (x : Cf n) := ∑ k, D (Pi.single i (ee k)) f x ^ 2
lemma T.sum {E ι : Type*} [NormedAddCommGroup E] [NormedSpace ℝ E] {s : Finset ι} {f : ι → E → ℝ} (h : ∀ i, T (f i)) :
    T fun x => ∑ i ∈ s, f i x := by
  rw [← Finset.sum_fn]; exact Submodule.sum_mem _ fun i _ => h i
lemma T.g1 {f} (h : T f) : T (G1 f) := T.sum fun _ => (h.d _).sq
lemma T.gi {f} (h : T f) (i : Fin n) : T (Gi i f) := T.sum fun _ => (h.d _).sq
lemma G_sl {f : Cf (n+1) → ℝ} (h : T f) (i z y) : G1 (fun y => f (ins i z y)) y = Gi i f (ins i z y) := by
  simp only [G1, Gi, D_sl h]
lemma int_D {f : Space → ℝ} (h : T f) (v) : ∫ x, D v f x = 0 := …  -- left out, as it's much like another proof
lemma hardy0 {f : Space → ℝ} (h : T f) (R : Space) {e : ℝ} (he : 0 < e) {c : ℝ} (hc : 0 ≤ c) :
    c*∫ x, max ((√(‖x-R‖^2+e))⁻¹-c) 0 * f x^2 ≤ ∫ x, G1 f x := by
  set s : Space → ℝ := fun x => (√(‖x-R‖^2+e))⁻¹ with hs
  have p (x : Space) : 0 < ‖x-R‖^2+e := by positivity
  have ss : Sm s := ((((contDiff_id.sub contDiff_const).norm_sq ℝ).add contDiff_const).sqrt fun x => (p x).ne').inv fun x => (Real.sqrt_pos.2 (p x)).ne'
  have ds (k x) : D (ee k) s x = -(x k - R k) * s x^3 := by
    have := (hasDerivAt_inv (Real.sqrt_pos.2 (p x)).ne').comp_hasFDerivAt x ((((hasFDerivAt_id (𝕜 := ℝ) x).sub_const R).norm_sq.add_const e).sqrt (p x).ne')
    --> this : HasFDerivAt ((fun y => y⁻¹) ∘ fun y => √(‖id y - R‖ ^ 2 + e)) (-(√(‖x - R‖ ^ 2 + e) ^ 2)⁻¹ • (1 / (2 * √(‖id x - R‖ ^ 2 + e))) • 2 • (innerSL ℝ) (id x - R) ∘SL ContinuousLinearMap.id ℝ Space) x
    rw [D, HasFDerivAt.fderiv (f := s) this]
    --> ⊢ (-(√(‖x - R‖ ^ 2 + e) ^ 2)⁻¹ • (1 / (2 * √(‖id x - R‖ ^ 2 + e))) • 2 • (innerSL ℝ) (id x - R) ∘SL ContinuousLinearMap.id ℝ Space) (ee k) = -(x.ofLp k - R.ofLp k) * s x ^ 3
    simp [ee, hs, EuclideanSpace.inner_single_right]; /-> ⊢ -((√(‖x - R‖ ^ 2 + e) ^ 2)⁻¹ * ((√(‖x - R‖ ^ 2 + e))⁻¹ * 2⁻¹ * (2 * (x.ofLp k - R.ofLp k)))) = (R.ofLp k - x.ofLp k) * (√(‖x - R‖ ^ 2 + e) ^ 3)⁻¹ -/ ring
  have sc (k) : Sm fun x : Space => x k - R k := by unfold Sm; /-> ⊢ ContDiff ℝ ↑⊤ fun x => x.ofLp k - R.ofLp k -/ fun_prop
  have dc (k x) : D (ee k) (fun x : Space => x k - R k) x = 1 := by
    rw [D, HasFDerivAt.fderiv (f := fun x : Space => x k - R k) ((EuclideanSpace.proj (𝕜 := ℝ) k).hasFDerivAt.sub_const (R k))]; /-> ⊢ (EuclideanSpace.proj k) (ee k) = 1 -/ simp [ee]
  let A k := fun x : Space => (x k - R k) * (s x * (s x * (f x * f x)))
  have tA k : T (A k) := ((h.mul h).ml ss |>.ml ss).ml (sc k)
  have z : ∫ x, ∑ k, D (ee k) (A k) x = 0 := by
    rw [integral_finset_sum _ fun k _ => ((tA k).d _).i]; /-> ⊢ ∑ i, ∫ (a : Space), D (ee i) (A i) a = 0 -/ simp [int_D (tA _)]
  have i1 := (T.sum (s := .univ) fun k => (tA k).d (ee k)).i.const_mul (1/2)
  --> i1 : Integrable (fun x => 1 / 2 * ∑ i, D (ee i) (A i) x) volume
  have := integral_mono_of_nonneg (f := fun x => c*(max (s x-c) 0*f x^2)) (.of_forall fun x => by simp only [Pi.zero_apply]; positivity) (h.g1.i.add i1)
  --> this : ((fun x => c * (max (s x - c) 0 * f x ^ 2)) ≤ᵐ[volume] G1 f + fun x => 1 / 2 * ∑ i, D (ee i) (A i) x) → ∫ (a : Space), c * (max (s a - c) 0 * f a ^ 2) ≤ ∫ (a : Space), (G1 f + fun x => 1 / 2 * ∑ i, D (ee i) (A i) x) a
  rw [integral_add' h.g1.i i1] at this
  --> this : … → … ≤ (∫ (a : Space), G1 f a) + ∫ (a : Space), 1 / 2 * ∑ i, D (ee i) (A i) a
  simp only [integral_const_mul, z, mul_zero, add_zero] at this
  --> this : … → c * ∫ (a : Space), max (s a - c) 0 * f a ^ 2 ≤ ∫ (a : Space), G1 f a
  refine this (.of_forall fun x => ?_)
  --> x : Space
  --> ⊢ (fun x => c * (max (s x - c) 0 * f x ^ 2)) x ≤ (G1 f + fun x => 1 / 2 * ∑ i, D (ee i) (A i) x) x
  have s0 : c*max (s x-c) 0 ≤ s x^2/4 := by
    rcases max_cases (s x-c) 0 with h | h <;> rw [h.1] <;> linarith [sq_nonneg (s x), sq_nonneg (s x-2*c)]
  have s2 := mul_le_mul_of_nonneg_right s0 (sq_nonneg (f x))
  --> s2 : c * max (s x - c) 0 * f x ^ 2 ≤ s x ^ 2 / 4 * f x ^ 2
  have s1 : s x^2 * ‖x-R‖^2 ≤ 1 := by
    simp only [hs, inv_pow, Real.sq_sqrt (p x).le]; rw [inv_mul_le_iff₀ (p x)]; /-> ⊢ ‖x - R‖ ^ 2 ≤ (‖x - R‖ ^ 2 + e) * 1 -/ linarith
  have := mul_le_mul_of_nonneg_left s1 (sq_nonneg (s x*f x))
  --> this : (s x * f x) ^ 2 * (s x ^ 2 * ‖x - R‖ ^ 2) ≤ (s x * f x) ^ 2 * 1
  have q k := sq_nonneg (D (ee k) f x + (x k - R k) * s x^2 * f x/2)
  --> q : ∀ (k : Fin 3), 0 ≤ (D (ee k) f x + (x.ofLp k - R.ofLp k) * s x ^ 2 * f x / 2) ^ 2
  simp only [Pi.add_apply, A, D_mul (sc _) (((h.mul h).ml ss).ml ss).1, D_mul ss ((h.mul h).ml ss).1, D_mul ss (h.mul h).1, D_mul h.1 h.1, ds, dc, G1]
  --> ⊢ c * (max (s x - c) 0 * f x ^ 2) ≤ ∑ k, D (ee k) f x ^ 2 + 1 / 2 * ∑ x_1, (1 * (s x * (s x * (f x * f x))) + (x.ofLp x_1 - R.ofLp x_1) * (-(x.ofLp x_1 - R.ofLp x_1) * s x ^ 3 * (s x * (f x * f x)) + s x * (-(x.ofLp x_1 - R.ofLp x_1) * s x ^ 3 * (f x * f x) + s x * (D (ee x_1) f x * f x + f x * D (ee x_1) f x))))
  simp only [EuclideanSpace.real_norm_sq_eq, Fin.sum_univ_three, PiLp.sub_apply] at this ⊢
  --> this : (s x * f x) ^ 2 * (s x ^ 2 * ((x.ofLp 0 - R.ofLp 0) ^ 2 + (x.ofLp 1 - R.ofLp 1) ^ 2 + (x.ofLp 2 - R.ofLp 2) ^ 2)) ≤ (s x * f x) ^ 2 * 1
  --> ⊢ (long)
  linarith [q 0, q 1, q 2]
lemma cint1 {f : Space → ℝ} (h : T f) (R : Space) : Integrable fun x => ‖x-R‖⁻¹ * f x := by
  have l : LocallyIntegrable (fun x : Space => ‖x‖⁻¹) := by
    apply locallyIntegrable_of_norm_le_rpow (C := 1) (α := 1) (by simp) (by simp)
    --> ⊢ ∀ᵐ (x : Space), ‖‖x‖⁻¹‖ ≤ 1 * ‖x‖ ^ (-1)
    · simp [Real.rpow_neg_one]
    --> ⊢ AEStronglyMeasurable (fun x => ‖x‖⁻¹) volume
    · exact measurable_norm.inv.aestronglyMeasurable
  have := (l.integrable_smul_right_of_hasCompactSupport (g := fun x => f (x+R)) (h.c.comp (by fun_prop))
    (cs_comp h.2 _ (· - R) (by fun_prop) (by simp))).comp_sub_right R
  --> this : Integrable (fun t => ‖t - R‖⁻¹ • f (t - R + R)) volume
  simpa using this
lemma hardy {f : Space → ℝ} (h : T f) (R : Space) {c : ℝ} (hc : 0 ≤ c) :
    c*∫ x, max (‖x-R‖⁻¹-c) 0 * f x^2 ≤ ∫ x, G1 f x := by
  have m := h.c.measurable
  --> m : Measurable f
  have a : ∀ᵐ x : Space, 0 < ‖x-R‖ := (Measure.ae_ne volume R).mono fun x h => by simpa [sub_eq_zero] using h
  refine le_of_tendsto (x := nhdsWithin (0:ℝ) (Set.Ioi 0)) (.const_mul c ?_) (eventually_nhdsWithin_of_forall fun e he => hardy0 h R he hc)
  --> ⊢ Filter.Tendsto (fun e => ∫ (x : Space), max ((√(‖x - R‖ ^ 2 + e))⁻¹ - c) 0 * f x ^ 2) (nhdsWithin 0 (Set.Ioi 0)) (nhds (∫ (x : Space), max (‖x - R‖⁻¹ - c) 0 * f x ^ 2))
  refine tendsto_integral_filter_of_dominated_convergence _ (.of_forall fun e => Measurable.aestronglyMeasurable (by fun_prop)) (eventually_nhdsWithin_of_forall fun e (he : 0 < e) => a.mono fun x hx => ?_) (cint1 h.sq R) (a.mono fun x hx => ?_)
  --> e : ℝ;  he : 0 < e;  x : Space;  hx : 0 < ‖x - R‖
  --> ⊢ ‖max ((√(‖x - R‖ ^ 2 + e))⁻¹ - c) 0 * f x ^ 2‖ ≤ ‖x - R‖⁻¹ * f x ^ 2
  · rw [Real.norm_of_nonneg (by positivity)]; gcongr
    --> ⊢ max ((√(‖x - R‖ ^ 2 + e))⁻¹ - c) 0 ≤ ‖x - R‖⁻¹
    exact max_le ((sub_le_self _ hc).trans (inv_anti₀ hx (Real.le_sqrt_of_sq_le (by linarith)))) (by positivity)
  --> x : Space;  hx : 0 < ‖x - R‖
  --> ⊢ Filter.Tendsto (fun n => max ((√(‖x - R‖ ^ 2 + n))⁻¹ - c) 0 * f x ^ 2) (nhdsWithin 0 (Set.Ioi 0)) (nhds (max (‖x - R‖⁻¹ - c) 0 * f x ^ 2))
  · refine (((Filter.Tendsto.inv₀ ?_ hx.ne').sub_const c).max tendsto_const_nhds).mul_const _
    --> ⊢ Filter.Tendsto (fun n => √(‖x - R‖ ^ 2 + n)) (nhdsWithin 0 (Set.Ioi 0)) (nhds ‖x - R‖)
    exact (Continuous.tendsto' (by fun_prop) 0 _ (by simp)).mono_left nhdsWithin_le_nhds
end EA

end
end
section
open MeasureTheory
noncomputable section
namespace EA
open Function Finset
variable {n : ℕ}
def ZZ : Fin 5 → ℝ := ![3,7,4,1,1]
def RR : Fin 5 → Space := ![!₂[3.078, 1.452, 0],!₂[0.45, -0.647, 0],!₂[-2.193, 0.302, 0],!₂[0.812, -2.544, 0],!₂[-4.422, 1.505, 0]]
lemma ZZ0 (a) : 0 ≤ ZZ a := by fin_cases a <;> simp [ZZ]
def VV (x : Space) := ∑ a, ZZ a * ‖x-RR a‖⁻¹
def rep (i : Fin n) (x : Cf n) := ∑ j, ‖x i-x j‖⁻¹
def pot (x : Cf n) := (∑ i, rep i x)/2 - ∑ i, VV (x i) + nuclearRepulsion nuclei
lemma pot_eq (u) (x : Cf n) : (molecule n u nuclei).potential x = pot x := by
  simp only [molecule, coulomb, pot, sum_sub_distrib]; refine congrArg (·+_) (congrArg₂ (·-·) ?_ ?_)
  --> ⊢ ∑ x_1, ∑ j < x_1, 1 / ‖x x_1 - x j‖ = (∑ i, rep i x) / 2
  · have (i j : Fin n) : ‖x i-x j‖⁻¹ = (if j ∈ Iio i then 1/‖x i-x j‖ else 0) + (if i ∈ Iio j then 1/‖x j-x i‖ else 0) := by
      rcases lt_trichotomy i j with h | h | h
      --> h : i < j
      · simp [h, h.not_gt, norm_sub_rev]
      --> h : i = j
      · simp [h]
      --> h : j < i
      · simp [h, h.not_gt]
    simp only [rep, this, sum_add_distrib]
    --> ⊢ ∑ x_1, ∑ j < x_1, 1 / ‖x x_1 - x j‖ = ((∑ x_1, ∑ x_2, if x_2 ∈ Iio x_1 then 1 / ‖x x_1 - x x_2‖ else 0) + ∑ x_1, ∑ x_2, if x_1 ∈ Iio x_2 then 1 / ‖x x_2 - x x_1‖ else 0) / 2
    rw [sum_comm (f := fun i j => if i ∈ Iio j then 1/‖x j-x i‖ else 0)]
    --> ⊢ ∑ x_1, ∑ j < x_1, 1 / ‖x x_1 - x j‖ = (… + ∑ y, ∑ x_1, if x_1 ∈ Iio y then 1 / ‖x y - x x_1‖ else 0) / 2
    simp only [sum_ite_mem, univ_inter]; /-> ⊢ ∑ x_1, ∑ j < x_1, 1 / ‖x x_1 - x j‖ = (∑ x_1, ∑ j < x_1, 1 / ‖x x_1 - x j‖ + ∑ x_1, ∑ j < x_1, 1 / ‖x x_1 - x j‖) / 2 -/ ring
  --> ⊢ ∑ x_1, (List.map (fun n => n.1 / ‖x x_1 - n.2‖) nuclei).sum = ∑ i, VV (x i)
  · simp [VV, nuclei, Fin.sum_univ_succ, ZZ, RR, div_eq_mul_inv]
lemma rep_ins (i : Fin (n+1)) (z y) : rep i (ins i z y) = ∑ j, ‖y-z j‖⁻¹ := by simp [rep, Fin.sum_univ_succAbove _ i]
lemma pot_ins (i : Fin (n+1)) (z y) : pot (ins i z y) = pot z + rep i (ins i z y) - VV y := by
  simp [pot, rep, Fin.sum_univ_succAbove _ i, sum_add_distrib, norm_sub_rev _ y]; /-> ⊢ (∑ x, ‖y - z x‖⁻¹ + (∑ x, ‖y - z x‖⁻¹ + ∑ x, ∑ x_1, ‖z x - z x_1‖⁻¹)) / 2 - (VV y + ∑ x, VV (z x)) + nuclearRepulsion nuclei = (∑ x, ∑ x_1, ‖z x - z x_1‖⁻¹) / 2 - ∑ x, VV (z x) + nuclearRepulsion nuclei + ∑ x, ‖y - z x‖⁻¹ - VV y -/ ring
lemma ia {α} [MeasureSpace α] {f g : α → ℝ} (a : Integrable f) (b : Integrable g) : Integrable fun x => f x+g x := a.add b
lemma isb {α} [MeasureSpace α] {f g : α → ℝ} (a : Integrable f) (b : Integrable g) : Integrable fun x => f x-g x := a.sub b
structure HI {α} [MeasureSpace α] (f : α → ℝ) (v : ℝ) : Prop where
  i : Integrable f
  e : ∫ x, f x = v
section
variable {α : Type*} [MeasureSpace α] {f g : α → ℝ} {a b : ℝ}
lemma hi (h : Integrable f) : HI f (∫ x, f x) := ⟨h, rfl⟩
lemma HI.add (h : HI f a) (k : HI g b) : HI (fun x => f x+g x) (a+b) := ⟨h.i.add k.i, by rw [integral_add h.i k.i, h.e, k.e]⟩
lemma HI.sub (h : HI f a) (k : HI g b) : HI (fun x => f x-g x) (a-b) := ⟨h.i.sub k.i, by rw [integral_sub h.i k.i, h.e, k.e]⟩
lemma HI.m (h : HI f a) (c : ℝ) : HI (fun x => c*f x) (c*a) := ⟨h.i.const_mul c, by rw [integral_const_mul, h.e]⟩
lemma HI.sum {ι} (s : Finset ι) {f : ι → α → ℝ} {a : ι → ℝ} (h : ∀ i ∈ s, HI (f i) (a i)) : HI (fun x => ∑ i ∈ s, f i x) (∑ i ∈ s, a i) := …  -- left out, as it's much like another proof
lemma HI.le (h : HI f a) (k : HI g b) (l : ∀ x, f x ≤ g x) : a ≤ b := h.e ▸ k.e ▸ integral_mono h.i k.i l
lemma HI.ae (h : HI f a) (k : HI g b) (l : ∀ᵐ x, f x ≤ g x) : a ≤ b := h.e ▸ k.e ▸ integral_mono_ae h.i k.i l
lemma HI.cg (h : HI f a) (l : ∀ x, f x = g x) : HI g a := funext l ▸ h
end
lemma HI.sl {F : Cf (n+1) → ℝ} {a} (h : HI F a) (i) : HI (fun z => ∫ y, F (ins i z y)) a := ⟨sl_int i h.i, (sl_eq i h.i).symm.trans h.e⟩
lemma cint2 {f : Space → ℝ} (h : T f) (R : Space) (c : ℝ) : Integrable fun x => max (‖x-R‖⁻¹-c) 0*f x^2 := by
  simpa [max_mul_of_nonneg _ _ (sq_nonneg (f _)), sub_mul] using (isb (cint1 h.sq R) (h.sq.i.const_mul c)).pos_part
lemma coul {f : Space → ℝ} (h : T f) (R : Space) : ∫ x, ‖x-R‖⁻¹*f x^2 ≤ 1/32*(∫ x, G1 f x)+32*∫ x, f x^2 := by
  have := (hi (cint1 h.sq R)).le ((hi (cint2 h R 32)).add ((hi h.sq.i).m 32)) fun x => by nlinarith [le_max_left (‖x-R‖⁻¹-32) 0, sq_nonneg (f x)]
  --> this : ∫ (x : Space), ‖x - R‖⁻¹ * f x ^ 2 ≤ (∫ (x : Space), max (‖x - R‖⁻¹ - 32) 0 * f x ^ 2) + 32 * ∫ (x : Space), f x ^ 2
  linarith [hardy h R (c := 32) (by norm_num)]
lemma coulN {f : Cf (n+1) → ℝ} (h : T f) (i) (R : Cf (n+1) → Space) (m : Measurable R) (e : ∀ z, ∃ r, ∀ y, R (ins i z y) = r) :
    ∃ v, HI (fun x => ‖x i-R x‖⁻¹*f x^2) v ∧ v ≤ 1/32*(∫ x, Gi i f x)+32*∫ x, f x^2 := by
  choose r e using e
  --> r : Cf n → Space;  e : ∀ (z : Cf n) (y : Space), R (ins i z y) = r z
  have J := (((hi (h.gi i).i).sl i).m (1/32)).add (((hi h.sq.i).sl i).m 32)
  --> J : HI (fun x => (1 / 32 * ∫ (y : Space), Gi i f (ins i x y)) + 32 * ∫ (y : Space), f (ins i x y) ^ 2) ((1 / 32 * ∫ (x : Cf (n + 1)), Gi i f x) + 32 * ∫ (x : Cf (n + 1)), f x ^ 2)
  have b z := coul (h.sl i z) (r z)
  --> b : ∀ (z : Cf n), ∫ (x : Space), ‖x - r z‖⁻¹ * f (ins i z x) ^ 2 ≤ (1 / 32 * ∫ (x : Space), G1 (fun y => f (ins i z y)) x) + 32 * ∫ (x : Space), f (ins i z x) ^ 2
  simp only [G_sl h] at b
  --> b : ∀ (z : Cf n), … ≤ (1 / 32 * ∫ (x : Space), Gi i f (ins i z x)) + …
  have mf := h.c.measurable
  --> mf : Measurable f
  have I : Integrable fun x => ‖x i-R x‖⁻¹*f x^2 := by
    rw [← ins_int i, integrable_prod_iff']
    --> ⊢ (∀ᵐ (y : Cf n), Integrable (fun x => ‖ins i (x, y).2 (x, y).1 i - R (ins i (x, y).2 (x, y).1)‖⁻¹ * f (ins i (x, y).2 (x, y).1) ^ 2) volume) ∧ Integrable (fun y => ∫ (x : Space), ‖‖ins i (x, y).2 (x, y).1 i - R (ins i (x, y).2 (x, y).1)‖⁻¹ * f (ins i (x, y).2 (x, y).1) ^ 2‖) volume
    have M : Measurable fun x => ‖x i-R x‖⁻¹*f x^2 := by fun_prop
    · refine ⟨.of_forall fun z => by simpa [e] using cint1 (h.sl i z).sq (r z), J.i.mono' ?_ (.of_forall fun z => ?_)⟩
      --> ⊢ AEStronglyMeasurable … volume
      · exact (M.comp (MeasurableEquiv.piFinSuccAbove (fun _ => Space) i).symm.measurable).norm.stronglyMeasurable.integral_prod_left'.aestronglyMeasurable
      --> z : Cf n
      --> ⊢ ‖∫ (x : Space), ‖‖ins i (x, z).2 (x, z).1 i - R (ins i (x, z).2 (x, z).1)‖⁻¹ * f (ins i (x, z).2 (x, z).1) ^ 2‖‖ ≤ (1 / 32 * ∫ (y : Space), Gi i f (ins i z y)) + 32 * ∫ (y : Space), f (ins i z y) ^ 2
      · rw [Real.norm_of_nonneg (by positivity)]; /-> ⊢ ∫ (x : Space), ‖‖ins i (x, z).2 (x, z).1 i - R (ins i (x, z).2 (x, z).1)‖⁻¹ * f (ins i (x, z).2 (x, z).1) ^ 2‖ ≤ (1 / 32 * ∫ (y : Space), Gi i f (ins i z y)) + 32 * ∫ (y : Space), f (ins i z y) ^ 2 -/ simpa [e] using b z
    --> ⊢ AEStronglyMeasurable (fun p => ‖ins i p.2 p.1 i - R (ins i p.2 p.1)‖⁻¹ * f (ins i p.2 p.1) ^ 2) (volume.prod volume)
    · exact ((show Measurable fun x => ‖x i-R x‖⁻¹*f x^2 by fun_prop).comp (MeasurableEquiv.piFinSuccAbove (fun _ => Space) i).symm.measurable).aestronglyMeasurable
  exact ⟨_, hi I, ((hi I).sl i).le J fun z => by simpa [e] using b z⟩
lemma rep_i {f : Cf (n+1) → ℝ} (h : T f) (i) : Integrable fun x => rep i x*f x^2 := by
  simp only [rep, sum_mul]; refine integrable_finset_sum _ fun j _ => ?_
  --> j : Fin (n + 1);  x✝ : j ∈ univ  ⊢ Integrable (fun x => ‖x i - x j‖⁻¹ * f x ^ 2) volume
  induction j using i.succAboveCases with
  --> x✝ : i ∈ univ  ⊢ Integrable (fun x => ‖x i - x i‖⁻¹ * f x ^ 2) volume
  | x => simp
  --> j : Fin n;  x✝ : i.succAbove j ∈ univ
  --> ⊢ Integrable (fun x => ‖x i - x (i.succAbove j)‖⁻¹ * f x ^ 2) volume
  | p j => exact (coulN h i (· (i.succAbove j)) (by fun_prop) (by simp)).choose_spec.1.i
lemma V_i {f : Cf (n+1) → ℝ} (h : T f) (i) : ∃ v, HI (fun x => VV (x i)*f x^2) v ∧ v ≤ 1/2*(∫ x, Gi i f x)+512*∫ x, f x^2 := by
  choose v a b using fun a => coulN h i (fun _ => RR a) (by fun_prop) (by simp)
  --> v : Fin 5 → ℝ;  a : ∀ (a : Fin 5), HI (fun x => ‖x i - RR a‖⁻¹ * f x ^ 2) (v a)
  --> b : ∀ (a : Fin 5), v a ≤ (1 / 32 * ∫ (x : Cf (n + 1)), Gi i f x) + 32 * ∫ (x : Cf (n + 1)), f x ^ 2
  refine ⟨_, (HI.sum univ fun k _ => (a k).m (ZZ k)).cg (by simp [VV, sum_mul, mul_assoc]), ?_⟩
  --> ⊢ ∑ i, ZZ i * v i ≤ (1 / 2 * ∫ (x : Cf (n + 1)), Gi i f x) + 512 * ∫ (x : Cf (n + 1)), f x ^ 2
  simp [Fin.sum_univ_five, ZZ]; /-> ⊢ 3 * v 0 + 7 * v 1 + 4 * v 2 + v 3 + v 4 ≤ (2⁻¹ * ∫ (x : Cf (n + 1)), Gi i f x) + 512 * ∫ (x : Cf (n + 1)), f x ^ 2 -/ linarith [b 0, b 1, b 2, b 3, b 4]
lemma V1 {f : Space → ℝ} (h : T f) : Integrable fun x => VV x*f x := by
  simp only [VV, sum_mul, mul_assoc]; /-> ⊢ Integrable (fun x => ∑ x_1, ZZ x_1 * (‖x - RR x_1‖⁻¹ * f x)) volume -/ exact integrable_finset_sum _ fun a _ => (cint1 h _).const_mul _
def en (E : ℝ) (f : Cf n → ℝ) (x : Cf n) := (∑ i, Gi i f x)/2 + (pot x-E)*f x^2
def E0 (n : ℕ) := nuclearRepulsion nuclei - 512*(n+1)
lemma en_b {f : Cf (n+1) → ℝ} (h : T f) (E) : ∃ v, HI (en E f) v ∧ (E0 n-E)*(∫ x, f x^2) ≤ v := by
  choose v a b using V_i h
  --> v : Fin (n + 1) → ℝ;  a : ∀ (i : Fin (n + 1)), HI (fun x => VV (x i) * f x ^ 2) (v i)
  --> b : ∀ (i : Fin (n + 1)), v i ≤ (1 / 2 * ∫ (x : Cf (n + 1)), Gi i f x) + 512 * ∫ (x : Cf (n + 1)), f x ^ 2
  refine ⟨_, (((((HI.sum univ fun i _ => hi (h.gi i).i).add (HI.sum univ fun i _ => hi (rep_i h i))).m (1/2)).sub (HI.sum univ fun i _ => a i)).add ((hi h.sq.i).m (nuclearRepulsion nuclei-E))).cg fun x => ?_, ?_⟩
  --> x : Cf (n + 1)
  --> ⊢ 1 / 2 * (∑ i, Gi i f x + ∑ i, rep i x * f x ^ 2) - ∑ i, VV (x i) * f x ^ 2 + (nuclearRepulsion nuclei - E) * f x ^ 2 = en E f x
  · simp only [en, pot, ← sum_mul]; /-> ⊢ 1 / 2 * (∑ i, Gi i f x + (∑ i, rep i x) * f x ^ 2) - (∑ i, VV (x i)) * f x ^ 2 + … = (∑ i, Gi i f x) / 2 + ((∑ i, rep i x) / 2 - ∑ i, VV (x i) + nuclearRepulsion nuclei - E) * f x ^ 2 -/ ring
  --> ⊢ … ≤ 1 / 2 * ((∑ i, ∫ (x : Cf (n + 1)), Gi i f x) + ∑ i, ∫ (x : Cf (n + 1)), rep i x * f x ^ 2) - ∑ i, v i + (nuclearRepulsion nuclei - E) * ∫ (x : Cf (n + 1)), f x ^ 2
  have := sum_le_sum (s := univ) fun i _ => b i
  --> this : ∑ i, v i ≤ ∑ i, ((1 / 2 * ∫ (x : Cf (n + 1)), Gi i f x) + 512 * ∫ (x : Cf (n + 1)), f x ^ 2)
  have p : 0 ≤ ∑ i, ∫ x, rep i x*f x^2 := by unfold rep; /-> ⊢ 0 ≤ ∑ i, ∫ (x : Cf (n + 1)), (∑ j, ‖x i - x j‖⁻¹) * f x ^ 2 -/ positivity
  simp [sum_add_distrib, ← mul_sum] at this
  --> this : ∑ i, v i ≤ (2⁻¹ * ∑ i, ∫ (x : Cf (n + 1)), Gi i f x) + (↑n + 1) * (512 * ∫ (x : Cf (n + 1)), f x ^ 2)
  unfold E0; /-> ⊢ (nuclearRepulsion nuclei - 512 * (↑n + 1) - E) * ∫ (x : Cf (n + 1)), f x ^ 2 ≤ … -/ linarith
lemma en_i {f : Cf (n+1) → ℝ} (h : T f) (E) : Integrable (en E f) := (en_b h E).choose_spec.1.i
lemma en_sh {f : Cf (n+1) → ℝ} (h : T f) (E F) : ∫ x, en E f x = (∫ x, en F f x) + (F-E)*∫ x, f x^2 :=
  (((hi (en_i h F)).add ((hi h.sq.i).m _)).cg fun x => by unfold en; ring).e
lemma en_eq (u) (f : Cf n → ℝ) : (molecule n u nuclei).energy f = ∫ x, en 0 f x := by
  simp only [Particles.energy, pot_eq]; /-> ⊢ ∫ (x : Fin n → Space), kinetic (molecule n u nuclei).mass f x + pot x * f x ^ 2 = ∫ (x : Cf n), en 0 f x -/ simp [en, kinetic, molecule, Gi, D, ee, sum_div]
def GE (n u : ℕ) := (molecule n u nuclei).groundEnergy
lemma nrm {f : Cf (n+1) → ℝ} {u} (h : T f) (p : Pauli u f) (z : 0 < ∫ x, f x^2) :
    (∫ x, en 0 f x)/(∫ x, f x^2) ∈ (molecule (n+1) u nuclei).energy '' {ψ | (molecule (n+1) u nuclei).IsState ψ} := by
  obtain ⟨c, e⟩ : ∃ c : ℝ, c^2 = (∫ x, f x^2)⁻¹ := ⟨_, Real.sq_sqrt (by positivity)⟩
  have t : T (c • f) := Submodule.smul_mem _ c h
  refine ⟨c • f, ⟨t.1, t.2, fun i j a b x => by simp [p i j a b x], by simp [mul_pow, integral_const_mul, e, z.ne']⟩, ?_⟩
  --> ⊢ (molecule (n + 1) u nuclei).energy (c • f) = (∫ (x : Cf (n + 1)), en 0 f x) / ∫ (x : Cf (n + 1)), f x ^ 2
  rw [en_eq, div_eq_inv_mul, ← e, ← integral_const_mul]; congr 1; funext x
  --> x : Cf (n + 1)  ⊢ en 0 (c • f) x = c ^ 2 * en 0 f x
  simp [en, Gi, D_smul h.1, mul_pow, ← mul_sum]; /-> ⊢ (c ^ 2 * ∑ i, ∑ i_1, D (Pi.single i (ee i_1)) f x ^ 2) / 2 + pot x * (c ^ 2 * f x ^ 2) = c ^ 2 * ((∑ i, ∑ k, D (Pi.single i (ee k)) f x ^ 2) / 2 + pot x * f x ^ 2) -/ ring
lemma sqpos {E} [NormedAddCommGroup E] [NormedSpace ℝ E] [MeasureSpace E] [BorelSpace E] [IsFiniteMeasureOnCompacts (volume : Measure E)] [(volume : Measure E).IsOpenPosMeasure]
    {f : E → ℝ} (h : T f) {x} (k : f x ≠ 0) : 0 < ∫ x, f x^2 :=
  h.sq.c.integral_pos_of_hasCompactSupport_nonneg_nonzero h.sq.2 (fun x => sq_nonneg _) (pow_ne_zero 2 k)
lemma ge_le {f : Cf (n+1) → ℝ} {u} (h : T f) (p : Pauli u f) : 0 ≤ ∫ x, en (GE (n+1) u) f x := by
  by_cases z : f = 0
  --> z : f = 0
  · simp [z, en, Gi, D]
  --> z : ¬f = 0
  obtain ⟨x, z⟩ := ne_iff.1 z
  --> x : Cf (n + 1);  z : f x ≠ 0 x
  have z := sqpos h z
  --> z : 0 < ∫ (x : Cf (n + 1)), f x ^ 2
  have : GE (n+1) u ≤ _ := csInf_le ⟨E0 n, by
    --> ⊢ E0 n ∈ lowerBounds ((molecule (n + 1) u nuclei).energy '' {ψ | (molecule (n + 1) u nuclei).IsState ψ})
    rintro _ ⟨g, ⟨a, b, -, c⟩, rfl⟩
    --> g : (Fin (n + 1) → Space) → ℝ;  a : ContDiff ℝ (↑⊤) g;  b : HasCompactSupport g
    --> c : ∫ (x : Fin (n + 1) → Space), g x ^ 2 = 1  ⊢ E0 n ≤ (molecule (n + 1) u nuclei).energy g
    obtain ⟨v, k, l⟩ := en_b ⟨a, b⟩ 0
    --> v : ℝ;  k : HI (en 0 g) v;  l : (E0 n - 0) * ∫ (x : Cf (n + 1)), g x ^ 2 ≤ v
    simpa [en_eq, k.e, c] using l⟩ (nrm h p z)
  --> this : GE (n + 1) u ≤ (∫ (x : Cf (n + 1)), en 0 f x) / ∫ (x : Cf (n + 1)), f x ^ 2
  rw [le_div_iff₀ z] at this; rw [en_sh h _ 0]; /-> this : GE (n + 1) u * ∫ (x : Cf (n + 1)), f x ^ 2 ≤ ∫ (x : Cf (n + 1)), en 0 f x  ⊢ 0 ≤ (∫ (x : Cf (n + 1)), en 0 f x) + (0 - GE (n + 1) u) * ∫ (x : Cf (n + 1)), f x ^ 2 -/ linarith
def NE (n u : ℕ) := ∃ f : Cf n → ℝ, T f ∧ Pauli u f ∧ ∃ x, f x ≠ 0
lemma ge_ap {u} (h : NE (n+1) u) {e : ℝ} (he : 0 < e) : ∃ f : Cf (n+1) → ℝ, T f ∧ Pauli u f ∧ ∫ x, f x^2 = 1 ∧ ∫ x, en (GE (n+1) u) f x < e := by
  obtain ⟨f, h, p, x, z⟩ := h
  --> f : Cf (n + 1) → ℝ;  h : T f;  p : Pauli u f;  x : Cf (n + 1);  z : f x ≠ 0
  obtain ⟨_, ⟨g, ⟨a, b, p, c⟩, rfl⟩, l⟩ := exists_lt_of_csInf_lt ⟨_, nrm h p (sqpos h z)⟩ (lt_add_of_pos_right (GE (n+1) u) he)
  --> g : (Fin (n + 1) → Space) → ℝ;  a : ContDiff ℝ (↑⊤) g;  b : HasCompactSupport g
  --> p : (molecule (n + 1) u nuclei).Allowed g;  c : ∫ (x : Fin (n + 1) → Space), g x ^ 2 = 1
  --> l : (molecule (n + 1) u nuclei).energy g < GE (n + 1) u + e
  refine ⟨g, ⟨a, b⟩, p, c, ?_⟩
  --> ⊢ ∫ (x : Cf (n + 1)), en (GE (n + 1) u) g x < e
  rw [en_eq] at l; rw [en_sh ⟨a, b⟩ _ 0, c]; /-> l : ∫ (x : Cf (n + 1)), en 0 g x < GE (n + 1) u + e  ⊢ (∫ (x : Cf (n + 1)), en 0 g x) + (0 - GE (n + 1) u) * 1 < e -/ linarith
abbrev TT (n : ℕ) := TS (Cf n)
def pl (s : Equiv.Perm (Fin n)) : Cf n →L[ℝ] Cf n := .pi fun i => .proj (s i)
lemma T.p {f : Cf n → ℝ} (h : T f) (s : Equiv.Perm (Fin n)) : T fun x : Cf n => f (x ∘ s) :=
  ⟨h.1.comp (pl s).contDiff, cs_comp h.2 _ (fun x i => x (s.symm i)) (by fun_prop) (by simp)⟩
lemma D_p {f : Cf n → ℝ} (h : T f) (s : Equiv.Perm (Fin n)) (i v x) : D (Pi.single (s i) v) (fun x : Cf n => f (x ∘ s)) x = D (Pi.single i v) f (x ∘ s) := by
  refine (D_comp h.1 (pl s) _ x).trans ?_
  --> ⊢ D ((pl s) (Pi.single (s i) v)) f ((pl s) x) = D (Pi.single i v) f (x ∘ ⇑s)
  congr 1; funext j; /-> j : Fin n  ⊢ (pl s) (Pi.single (s i) v) j = Pi.single i v j -/ simp [pl, Pi.single_apply]
lemma int_p (F : Cf n → ℝ) (s : Equiv.Perm (Fin n)) : ∫ x : Cf n, F (x ∘ s) = ∫ x, F x :=
  (volume_measurePreserving_piCongrLeft (fun _ => Space) s).symm.integral_comp' F
lemma ne_all (n u) : NE n u := by
  let p : Cf n := fun i => (i.val:ℝ) • ee 0
  have ip : Injective p := fun i j h => by simpa [p, ee, Fin.ext_iff] using congrArg (· 0) h
  have o : ((fun s : Equiv.Perm (Fin n) => p ∘ s) '' {s | s ≠ 1})ᶜ ∈ nhds p :=
    (Set.toFinite _).isClosed.compl_mem_nhds fun ⟨s, a, b⟩ => a (Equiv.ext fun i => ip (congrFun b i))
  obtain ⟨f, a, b, c, -, d⟩ := exists_contDiff_tsupport_subset (n := ⊤) o
  --> f : Cf n → ℝ;  a : tsupport f ⊆ ((fun s => p ∘ ⇑s) '' {s | s ≠ 1})ᶜ;  b : HasCompactSupport f
  --> c : ContDiff ℝ (↑⊤) f;  d : f p = 1
  refine ⟨fun x => ∑ s : Equiv.Perm (Fin n), ((s.sign : ℤ):ℝ) * f (x ∘ s), T.sum fun s => (T.p ⟨c, b⟩ s).ml contDiff_const, fun i j h _ x => ?_, p, ?_⟩
  --> i j : Fin n;  h : i ≠ j;  x✝ : ↑i < u ↔ ↑j < u;  x : Fin n → Space
  --> ⊢ (fun x => ∑ s, ↑↑(Equiv.Perm.sign s) * f (x ∘ ⇑s)) (x ∘ ⇑(Equiv.swap i j)) = -(fun x => ∑ s, ↑↑(Equiv.Perm.sign s) * f (x ∘ ⇑s)) x
  · beta_reduce; rw [← sum_neg_distrib]
    --> ⊢ ∑ s, ↑↑(Equiv.Perm.sign s) * f ((x ∘ ⇑(Equiv.swap i j)) ∘ ⇑s) = ∑ x_1, -(↑↑(Equiv.Perm.sign x_1) * f (x ∘ ⇑x_1))
    refine Fintype.sum_equiv (Equiv.mulLeft (Equiv.swap i j)) _ _ fun s => ?_
    --> s : Equiv.Perm (Fin n)
    --> ⊢ … = -(↑↑(Equiv.Perm.sign ((Equiv.mulLeft (Equiv.swap i j)) s)) * f (x ∘ ⇑((Equiv.mulLeft (Equiv.swap i j)) s)))
    simp [h, comp_assoc]
  --> ⊢ (fun x => ∑ s, ↑↑(Equiv.Perm.sign s) * f (x ∘ ⇑s)) p ≠ 0
  · beta_reduce; rw [Fintype.sum_eq_single 1]; /-> ⊢ ↑↑(Equiv.Perm.sign 1) * f (p ∘ ⇑1) ≠ 0 -/ simp [d]
    --> ⊢ ∀ (x : Equiv.Perm (Fin n)), x ≠ 1 → ↑↑(Equiv.Perm.sign x) * f (p ∘ ⇑x) = 0
    intro s h; /-> s : Equiv.Perm (Fin n);  h : s ≠ 1  ⊢ ↑↑(Equiv.Perm.sign s) * f (p ∘ ⇑s) = 0 -/ rw [image_eq_zero_of_notMem_tsupport fun k => a k ⟨s, h, rfl⟩, mul_zero]
def Sw (i j : Fin n) : TT n →ₗ[ℝ] TT n where
  toFun f := ⟨fun x => f.1 (x ∘ Equiv.swap i j), T.p f.2 _⟩
  map_add' _ _ := rfl
  map_smul' _ _ := rfl
def bi (E : ℝ) (f g : Cf n → ℝ) (x : Cf n) := (∑ i, ∑ k, D (Pi.single i (ee k)) f x*D (Pi.single i (ee k)) g x)/2+(pot x-E)*(f x*g x)
lemma bi_s (E) (f g : Cf n → ℝ) : bi E f g = bi E g f := by unfold bi; /-> ⊢ (fun x => (∑ i, ∑ k, D (Pi.single i (ee k)) f x * D (Pi.single i (ee k)) g x) / 2 + (pot x - E) * (f x * g x)) = fun x => (∑ i, ∑ k, D (Pi.single i (ee k)) g x * D (Pi.single i (ee k)) f x) / 2 + (pot x - E) * (g x * f x) -/ simp only [mul_comm]
lemma bi_e (E) (f : Cf n → ℝ) : bi E f f = en E f := by funext x; /-> x : Cf n  ⊢ bi E f f x = en E f x -/ simp only [bi, en, Gi, pow_two]
lemma bi_a (E) (f g : TT n) (h x) : bi E (f+g).1 h x = bi E f.1 h x+bi E g.1 h x := by
  simp [bi, D_add f.2.1 g.2.1, add_mul, sum_add_distrib]; ring
lemma bi_m (E) (c : ℝ) (f : TT n) (h x) : bi E (c • f).1 h x = c*bi E f.1 h x := by
  simp [bi, D_smul f.2.1, mul_assoc, ← mul_sum]; /-> ⊢ (c * ∑ i, ∑ i_1, D (Pi.single i (ee i_1)) (↑f) x * D (Pi.single i (ee i_1)) h x) / 2 + (pot x - E) * (c * (↑f x * h x)) = c * ((∑ i, ∑ k, D (Pi.single i (ee k)) (↑f) x * D (Pi.single i (ee k)) h x) / 2 + (pot x - E) * (↑f x * h x)) -/ ring
lemma bi_i (E) (f g : TT (n+1)) : Integrable (bi E f.1 g.1) := by
  refine ((isb (isb (en_i (f+g).2 E) (en_i f.2 E)) (en_i g.2 E)).div_const 2).congr (.of_forall fun x => ?_)
  --> x : Cf (n + 1)  ⊢ (fun x => (en E (↑(f + g)) x - en E (↑f) x - en E (↑g) x) / 2) x = bi E (↑f) (↑g) x
  simp only [← bi_e]; rw [bi_a, bi_s E f.1 (f+g).1, bi_s E g.1 (f+g).1, bi_a, bi_a, bi_s E g.1 f.1]; /-> ⊢ (bi E (↑f) (↑f) x + bi E (↑f) (↑g) x + (bi E (↑f) (↑g) x + bi E (↑g) (↑g) x) - bi E (↑f) (↑f) x - bi E (↑g) (↑g) x) / 2 = bi E (↑f) (↑g) x -/ ring
structure BF (n : ℕ) where
  b : TT n → TT n → ℝ
  s : ∀ f g, b f g = b g f
  a : ∀ f g h, b (f+g) h = b f h+b g h
  m : ∀ (c : ℝ) f h, b (c • f) h = c*b f h
  p : ∀ i j f g, b (Sw i j f) (Sw i j g) = b f g
def HB (n : ℕ) (E : ℝ) : BF (n+1) where
  b f g := ∫ x, bi E f.1 g.1 x
  s f g := by rw [bi_s]
  a f g h := by simp only [bi_a]; /-> ⊢ ∫ (x : Cf (n + 1)), bi E (↑f) (↑h) x + bi E (↑g) (↑h) x = (∫ (x : Cf (n + 1)), bi E (↑f) (↑h) x) + ∫ (x : Cf (n + 1)), bi E (↑g) (↑h) x -/ exact integral_add (bi_i ..) (bi_i ..)
  m c f h := by simp only [bi_m, integral_const_mul]
  p i j f g := by
    --> ⊢ ∫ (x : Cf (n + 1)), bi E (↑((Sw i j) f)) (↑((Sw i j) g)) x = ∫ (x : Cf (n + 1)), bi E (↑f) (↑g) x
    rw [← int_p (bi E f.1 g.1) (Equiv.swap i j)]; congr 1; funext x
    --> x : Cf (n + 1)  ⊢ bi E (↑((Sw i j) f)) (↑((Sw i j) g)) x = bi E (↑f) (↑g) (x ∘ ⇑(Equiv.swap i j))
    simp only [Sw, LinearMap.coe_mk, AddHom.coe_mk]; generalize Equiv.swap i j = s
    --> s : Equiv.Perm (Fin (n + 1))
    --> ⊢ bi E (fun x => ↑f (x ∘ ⇑s)) (fun x => ↑g (x ∘ ⇑s)) x = bi E (↑f) (↑g) (x ∘ ⇑s)
    have : pot (x ∘ s) = pot x := by
      unfold pot; rw [← s.sum_comp univ (fun i => rep i x) (by simp), ← Equiv.sum_comp s fun i => VV (x i)]
      --> ⊢ (∑ i, rep i (x ∘ ⇑s)) / 2 - ∑ i, VV ((x ∘ ⇑s) i) + nuclearRepulsion nuclei = (∑ x_1, rep (s x_1) x) / 2 - ∑ i, VV (x (s i)) + nuclearRepulsion nuclei
      congr 4; funext i; /-> ⊢ rep i (x ∘ ⇑s) = rep (s i) x -/ exact Equiv.sum_comp s fun j => ‖x (s i)-x j‖⁻¹
    unfold bi; rw [← Equiv.sum_comp s]; /-> ⊢ (∑ i, ∑ k, D (Pi.single (s i) (ee k)) (fun x => ↑f (x ∘ ⇑s)) x * D (Pi.single (s i) (ee k)) (fun x => ↑g (x ∘ ⇑s)) x) / 2 + (pot x - E) * ((fun x => ↑f (x ∘ ⇑s)) x * (fun x => ↑g (x ∘ ⇑s)) x) = (∑ i, ∑ k, D (Pi.single i (ee k)) (↑f) (x ∘ ⇑s) * D (Pi.single i (ee k)) (↑g) (x ∘ ⇑s)) / 2 + (pot (x ∘ ⇑s) - E) * (↑f (x ∘ ⇑s) * ↑g (x ∘ ⇑s)) -/ simp only [D_p f.2, D_p g.2, this]
lemma HB_e (E) (f : TT (n+1)) : (HB n E).b f f = ∫ x, en E f.1 x := by simp only [HB, bi_e]
def NB (n : ℕ) : BF n where
  b f g := ∫ x, f.1 x*g.1 x
  s f g := by simp only [mul_comm]
  a f g h := by simpa [add_mul] using integral_add (T.mul f.2 h.2).i (T.mul g.2 h.2).i
  m c f h := by simp [mul_assoc, integral_const_mul]
  p i j f g := int_p (fun x => f.1 x*g.1 x) _
lemma NB_e (f : TT n) : (NB n).b f f = ∫ x, f.1 x^2 := by simp only [NB, pow_two]
def Anti (S : Finset (Fin n)) (f : TT n) := ∀ i ∈ S, ∀ j ∈ S, i ≠ j → Sw i j f = -f
def As (S : Finset (Fin n)) (j : Fin n) (f : TT n) := f - ∑ i ∈ S, Sw i j f
lemma sw2 (i j : Fin n) (f) : Sw i j (Sw i j f) = f := by ext x; /-> x : Cf n  ⊢ ↑((Sw i j) ((Sw i j) f)) x = ↑f x -/ simp [Sw, comp_def]
lemma swc (i j : Fin n) : Sw i j = Sw j i := by simp only [Sw, Equiv.swap_comm]
lemma sw3 (a b i j : Fin n) (f) : Sw a b (Sw i j f) = Sw (Equiv.swap a b i) (Equiv.swap a b j) (Sw a b f) := by
  ext x; /-> x : Cf n  ⊢ ↑((Sw a b) ((Sw i j) f)) x = ↑((Sw ((Equiv.swap a b) i) ((Equiv.swap a b) j)) ((Sw a b) f)) x -/ simp only [Sw, LinearMap.coe_mk, AddHom.coe_mk, comp_def, (Equiv.swap a b).injective.swap_apply]
lemma as_k {S : Finset (Fin n)} {a b j f} (h : Sw a b f = -f) (ha : j ≠ a) (hb : j ≠ b) (e : a ∈ S ↔ b ∈ S) : Sw a b (As S j f) = -As S j f := by
  simp only [As, map_sub, map_sum]
  --> ⊢ (Sw a b) f - ∑ x ∈ S, (Sw a b) ((Sw x j) f) = -(f - ∑ i ∈ S, (Sw i j) f)
  rw [h, sum_equiv (t := S) (g := fun i => -Sw i j f) (Equiv.swap a b) (by grind) fun i _ => by rw [sw3, h, map_neg, Equiv.swap_apply_of_ne_of_ne ha hb], sum_neg_distrib]; /-> ⊢ -f - -∑ x ∈ S, (Sw x j) f = -(f - ∑ i ∈ S, (Sw i j) f) -/ abel
lemma Anti.as {S : Finset (Fin n)} {f j} (h : Anti S f) (hj : j ∉ S) : Anti (insert j S) (As S j f) := by
  have k (a) (ha : a ∈ S) : Sw a j (As S j f) = -As S j f := by
    rw [As, ← add_sum_erase _ _ ha, map_sub, map_add, sw2, map_sum, sum_congr rfl (g := fun i => -Sw i j f), sum_neg_distrib]; /-> ⊢ (Sw a j) f - (f + -∑ x ∈ S.erase a, (Sw x j) f) = -(f - ((Sw a j) f + ∑ x ∈ S.erase a, (Sw x j) f)) -/ abel
    --> ⊢ ∀ x ∈ S.erase a, (Sw a j) ((Sw x j) f) = -(Sw x j) f
    intro i m; rw [mem_erase] at m
    --> i : Fin n;  m : i ≠ a ∧ i ∈ S  ⊢ (Sw a j) ((Sw i j) f) = -(Sw i j) f
    have := sw3 i j a i f
    --> this : (Sw i j) ((Sw a i) f) = (Sw ((Equiv.swap i j) a) ((Equiv.swap i j) i)) ((Sw i j) f)
    rw [h a ha i m.2 m.1.symm, map_neg, Equiv.swap_apply_left, Equiv.swap_apply_of_ne_of_ne m.1.symm (by grind)] at this
    --> this : -(Sw i j) f = (Sw a j) ((Sw i j) f)
    exact this.symm
  intro a ha b hb e
  --> a : Fin n;  ha : a ∈ insert j S;  b : Fin n;  hb : b ∈ insert j S;  e : a ≠ b
  --> ⊢ (Sw a b) (As S j f) = -As S j f
  rcases mem_insert.1 ha with p | p <;> rcases mem_insert.1 hb with q | q
  --> p : a = j;  q : b = j
  · grind
  --> p : a = j;  q : b ∈ S
  · rw [p, swc]; /-> ⊢ (Sw b j) (As S j f) = -As S j f -/ exact k b q
  --> p : a ∈ S;  q : b = j
  · rw [q]; /-> ⊢ (Sw a j) (As S j f) = -As S j f -/ exact k a p
  --> p : a ∈ S;  q : b ∈ S
  · exact as_k (h a p b q e) (by grind) (by grind) (by simp [p, q])
lemma Anti.o {S U V : Finset (Fin n)} {f j} (h : Anti U f) (k : ∀ a ∈ V, a ∈ U ∧ j ≠ a ∧ a ∉ S) : Anti V (As S j f) :=
  fun a p b q e => as_k (h a (k a p).1 b (k b q).1 e) (k a p).2.1 (k b q).2.1 (by simp [k a p, k b q])
def BF.l (B : BF n) (g : TT n) : TT n →+ ℝ := .mk' (B.b · g) fun _ _ => B.a ..
lemma BF.ng (B : BF n) (f g) : B.b (-f) g = -B.b f g := map_neg (B.l g) f
lemma BF.sb (B : BF n) (f h g) : B.b (f-h) g = B.b f g-B.b h g := map_sub (B.l g) f h
lemma BF.ex (B : BF n) (S j f g) : B.b (As S j f) g = B.b f g-∑ i ∈ S, B.b (Sw i j f) g := by
  rw [As, B.sb]; congr 1; /-> ⊢ B.b (∑ i ∈ S, (Sw i j) f) g = ∑ i ∈ S, B.b ((Sw i j) f) g -/ exact map_sum (B.l g) _ _
lemma BF.an (B : BF n) {i j g} (h : Sw i j g = -g) (f) : B.b (Sw i j f) g = -B.b f g := by
  rw [← B.p i j, sw2, h, B.s, B.ng, B.s]
lemma BF.as (B : BF n) {S j g} (h : Anti (insert j S) g) (hj : j ∉ S) (f) : B.b (As S j f) g = (#S+1)*B.b g f := by
  rw [B.ex, sum_congr rfl fun i m => B.an (h i (by simp [m]) j (by simp) (by grind)) f, B.s g]; simp; /-> ⊢ B.b f g + ↑(#S) * B.b f g = (↑(#S) + 1) * B.b f g -/ ring
lemma BF.q (B : BF n) (f g) (t : ℝ) : B.b (f+t • g) (f+t • g) = B.b f f+2*t*B.b g f+t^2*B.b g g := by
  rw [B.a, B.m, B.s f, B.s g]; simp only [B.a, B.m, B.s f g]; /-> ⊢ B.b f f + t * B.b g f + t * (B.b g f + t * B.b g g) = B.b f f + 2 * t * B.b g f + t ^ 2 * B.b g g -/ ring
lemma BF.bd (B : BF n) (p : ∀ f, 0 ≤ B.b f f) (S j f) : B.b (As S j f) (As S j f) ≤ 4^#S*B.b f f := by
  induction S using Finset.induction with
  --> ⊢ B.b (As ∅ j f) (As ∅ j f) ≤ 4 ^ #∅ * B.b f f
  | empty => simp [As]
  | insert i S m ih =>
    --> i : Fin n;  m : i ∉ S;  ih : B.b (As S j f) (As S j f) ≤ 4 ^ #S * B.b f f
    --> ⊢ B.b (As (insert i S) j f) (As (insert i S) j f) ≤ 4 ^ #(insert i S) * B.b f f
    have : As (insert i S) j f = As S j f+(-1:ℝ) • Sw i j f := by simp only [As, sum_insert m]; /-> ⊢ f - ((Sw i j) f + ∑ i ∈ S, (Sw i j) f) = f - ∑ i ∈ S, (Sw i j) f + -1 • (Sw i j) f -/ module
    have a := p (As S j f+(1:ℝ) • Sw i j f)
    --> a : 0 ≤ B.b (As S j f + 1 • (Sw i j) f) (As S j f + 1 • (Sw i j) f)
    rw [this, card_insert_of_notMem m, pow_succ]; rw [B.q, B.p] at a ⊢
    --> a : 0 ≤ B.b (As S j f) (As S j f) + 2 * 1 * B.b ((Sw i j) f) (As S j f) + 1 ^ 2 * B.b f f
    --> ⊢ B.b (As S j f) (As S j f) + 2 * -1 * B.b ((Sw i j) f) (As S j f) + (-1) ^ 2 * B.b f f ≤ 4 ^ #S * 4 * B.b f f
    nlinarith [p f, one_le_pow₀ (n := #S) (show (1:ℝ) ≤ 4 by norm_num)]
def Lo (n u : ℕ) : Finset (Fin n) := {i | i.val < u}
def Hi (n u : ℕ) : Finset (Fin n) := {i | ¬ i.val < u}
lemma pa (u) (f : TT n) : Pauli u f.1 ↔ Anti (Lo n u) f ∧ Anti (Hi n u) f := by
  have (i j : Fin n) : Sw i j f = -f ↔ ∀ x, f.1 (x ∘ Equiv.swap i j) = -f.1 x := by rw [Subtype.ext_iff, funext_iff]; /-> ⊢ (∀ (x : Cf n), ↑((Sw i j) f) x = ↑(-f) x) ↔ ∀ (x : Fin n → Space), ↑f (x ∘ ⇑(Equiv.swap i j)) = -↑f x -/ rfl
  simp only [Pauli, ← this, Anti, Lo, Hi, mem_filter, mem_univ, true_and]
  --> ⊢ (∀ (i j : Fin n), i ≠ j → (↑i < u ↔ ↑j < u) → (Sw i j) f = -f) ↔ (∀ (i : Fin n), ↑i < u → ∀ (j : Fin n), ↑j < u → i ≠ j → (Sw i j) f = -f) ∧ ∀ (i : Fin n), ¬↑i < u → ∀ (j : Fin n), ¬↑j < u → i ≠ j → (Sw i j) f = -f
  refine ⟨fun h => ⟨fun i a j b e => h i j e (by omega), fun i a j b e => h i j e (by omega)⟩, fun h i j e k => ?_⟩
  --> h : (∀ (i : Fin n), ↑i < u → ∀ (j : Fin n), ↑j < u → i ≠ j → (Sw i j) f = -f) ∧ ∀ (i : Fin n), ¬↑i < u → ∀ (j : Fin n), ¬↑j < u → i ≠ j → (Sw i j) f = -f
  --> i j : Fin n;  e : i ≠ j;  k : ↑i < u ↔ ↑j < u
  by_cases a : i.val < u
  --> a : ↑i < u
  exacts [h.1 i a j (by omega) e, h.2 i a j (by omega) e]
lemma spin1 (f : TT 16) (p : Anti (Lo 16 9) f) (j) (hj : j ∉ Lo 16 9) : (NB 16).b (Sw j 8 f) f ≤ (NB 16).b f f/9 := by
  have a := (NB 16).as (p.as hj) hj f
  --> a : (NB 16).b (As (Lo 16 9) j f) (As (Lo 16 9) j f) = (↑(#(Lo 16 9)) + 1) * (NB 16).b (As (Lo 16 9) j f) f
  have m8 : 8 ∈ Lo 16 9 := by decide
  have e (i) (m : i ∈ Lo 16 9) : (NB 16).b (Sw i j f) f = (NB 16).b (Sw j 8 f) f := by
    by_cases e : i = 8
    --> e : i = 8
    · rw [e, swc]
    --> e : ¬i = 8
    have k := p i m 8 m8 e
    --> k : (Sw i 8) f = -f
    have := (NB 16).an k (Sw i j f)
    --> this : (NB 16).b ((Sw i 8) ((Sw i j) f)) f = -(NB 16).b ((Sw i j) f) f
    rw [sw3, k, map_neg, BF.ng, Equiv.swap_apply_left, Equiv.swap_apply_of_ne_of_ne (by grind) (by grind), swc] at this; /-> this : -(NB 16).b ((Sw j 8) f) f = -(NB 16).b ((Sw i j) f) f -/ linarith
  rw [NB_e, BF.ex, sum_congr rfl e, sum_const, show #(Lo 16 9) = 9 by decide] at a
  --> a : ∫ (x : Cf 16), ↑(As (Lo 16 9) j f) x ^ 2 = (↑9 + 1) * ((NB 16).b f f - 9 • (NB 16).b ((Sw j 8) f) f)
  have : 0 ≤ ∫ x, (As (Lo 16 9) j f).1 x^2 := by positivity
  norm_num at a; /-> a : ∫ (x : Cf 16), ↑(As (Lo 16 9) j f) x ^ 2 = 10 * ((NB 16).b f f - 9 * (NB 16).b ((Sw j 8) f) f) -/ linarith
lemma spin : GE 16 8 ≤ GE 16 9 := by
  by_contra! H
  --> H : GE 16 9 < GE 16 8  ⊢ False
  obtain ⟨d, hd⟩ : ∃ d, d = GE 16 8-GE 16 9 := ⟨_, rfl⟩
  have d0 : 0 < d := by linarith
  obtain ⟨L, l1, l2⟩ : ∃ L, L ≤ E0 15 ∧ L ≤ GE 16 9 := ⟨_, min_le_left _ _, min_le_right _ _⟩
  obtain ⟨t, t0, ht⟩ := exists_pos_mul_lt d0 (4^15*(1+GE 16 9-L))
  --> t : ℝ;  t0 : 0 < t;  ht : 4 ^ 15 * (1 + GE 16 9 - L) * t < d
  obtain ⟨f, h, p, N, e⟩ := ge_ap (ne_all 16 9) (lt_min one_pos (mul_pos t0 d0))
  --> f : Cf (15 + 1) → ℝ;  h : T f;  p : Pauli 9 f;  N : ∫ (x : Cf (15 + 1)), f x ^ 2 = 1
  --> e : ∫ (x : Cf (15 + 1)), en (GE (15 + 1) 9) f x < min 1 (t * d)
  lift f to TT 16 using h
  --> f : ↥(TT 16);  p : Pauli 9 ↑f;  N : ∫ (x : Cf (15 + 1)), ↑f x ^ 2 = 1
  --> e : ∫ (x : Cf (15 + 1)), en (GE (15 + 1) 9) (↑f) x < min 1 (t * d)
  rw [lt_min_iff] at e
  --> e : ∫ (x : Cf (15 + 1)), en (GE (15 + 1) 9) (↑f) x < 1 ∧ ∫ (x : Cf (15 + 1)), en (GE (15 + 1) 9) (↑f) x < t * d
  obtain ⟨p1, p2⟩ := (pa _ _).1 p
  --> p1 : Anti (Lo (15 + 1) 9) f;  p2 : Anti (Hi (15 + 1) 9) f
  have s1 : insert 8 (Hi 16 9) = Hi 16 8 := by decide
  have s2 : insert 8 (Lo 16 8) = Lo 16 9 := by decide
  have c1 : #(Hi 16 9) = 7 := by decide
  have c2 : #(Lo 16 8) = 8 := by decide
  have ps (f : TT 16) : 0 ≤ (HB 15 L).b f f := by
    obtain ⟨v, a, b⟩ := en_b f.2 L
    --> v : ℝ;  a : HI (en L ↑f) v;  b : (E0 15 - L) * ∫ (x : Cf (15 + 1)), ↑f x ^ 2 ≤ v
    rw [HB_e, a.e]; /-> ⊢ 0 ≤ v -/ exact (mul_nonneg (by linarith) (by positivity)).trans b
  have g2 := p2.as (j := 8) (by decide)
  --> g2 : Anti (insert 8 (Hi (15 + 1) 9)) (As (Hi (15 + 1) 9) 8 f)
  have g1 : Anti (Lo 16 8) (As (Hi 16 9) 8 f) := p1.o (by decide)
  have b1 := BF.bd _ ps (Hi 16 9) 8 f
  --> b1 : (HB 15 L).b (As (Hi 16 9) 8 f) (As (Hi 16 9) 8 f) ≤ 4 ^ #(Hi 16 9) * (HB 15 L).b f f
  have n1 := (NB 16).as g2 (by decide) f
  --> n1 : (NB 16).b (As (Hi (15 + 1) 9) 8 f) (As (Hi (15 + 1) 9) 8 f) = (↑(#(Hi (15 + 1) 9)) + 1) * (NB 16).b (As (Hi (15 + 1) 9) 8 f) f
  rw [NB_e, BF.ex, NB_e] at n1
  --> n1 : ∫ (x : Cf 16), ↑(As (Hi (15 + 1) 9) 8 f) x ^ 2 = (↑(#(Hi (15 + 1) 9)) + 1) * ((∫ (x : Cf 16), ↑f x ^ 2) - ∑ i ∈ Hi (15 + 1) 9, (NB 16).b ((Sw i 8) f) f)
  have n2 := sum_le_sum (s := Hi 16 9) fun j m => spin1 f p1 j (by simpa [Lo, Hi] using m)
  --> n2 : ∑ i ∈ Hi 16 9, (NB 16).b ((Sw i 8) f) f ≤ ∑ i ∈ Hi 16 9, (NB 16).b f f / 9
  have e1 := (HB 15 (GE 16 9)).as g2 (by decide) f
  --> e1 : (HB 15 (GE 16 9)).b (As (Hi (15 + 1) 9) 8 f) (As (Hi (15 + 1) 9) 8 f) = (↑(#(Hi (15 + 1) 9)) + 1) * (HB 15 (GE 16 9)).b (As (Hi (15 + 1) 9) 8 f) f
  generalize As (Hi 16 9) 8 f = g at *
  --> g : ↥(TT 16);  g2 : Anti (insert 8 (Hi (15 + 1) 9)) g;  g1 : Anti (Lo 16 8) g
  --> b1 : (HB 15 L).b g g ≤ 4 ^ #(Hi 16 9) * (HB 15 L).b f f;  n1 : ∫ (x : Cf 16), ↑g x ^ 2 = …
  --> e1 : (HB 15 (GE 16 9)).b g g = (↑(#(Hi (15 + 1) 9)) + 1) * (HB 15 (GE 16 9)).b g f
  have m1 := g1.as (j := 8) (by decide)
  --> m1 : Anti (insert 8 (Lo 16 8)) (As (Lo 16 8) 8 g)
  have m2 : Anti (Hi 16 9) (As (Lo 16 8) 8 g) := g2.o (by decide)
  have b2 := BF.bd _ ps (Lo 16 8) 8 g
  --> b2 : (HB 15 L).b (As (Lo 16 8) 8 g) (As (Lo 16 8) 8 g) ≤ 4 ^ #(Lo 16 8) * (HB 15 L).b g g
  have e2 := (HB 15 (GE 16 9)).as (s2 ▸ p1) (by decide) g
  --> e2 : (HB 15 (GE 16 9)).b (As (Lo 16 8) 8 g) f = (↑(#(Lo 16 8)) + 1) * (HB 15 (GE 16 9)).b f g
  generalize As (Lo 16 8) 8 g = m at *
  --> m : ↥(TT 16);  m1 : Anti (insert 8 (Lo 16 8)) m;  m2 : Anti (Hi 16 9) m
  --> b2 : (HB 15 L).b m m ≤ 4 ^ #(Lo 16 8) * (HB 15 L).b g g
  --> e2 : (HB 15 (GE 16 9)).b m f = (↑(#(Lo 16 8)) + 1) * (HB 15 (GE 16 9)).b f g
  have pm := (pa 9 m).2 ⟨s2 ▸ m1, m2⟩
  --> pm : Pauli 9 ↑m
  have k1 := ge_le g.2 ((pa 8 g).2 ⟨g1, s1 ▸ g2⟩)
  --> k1 : 0 ≤ ∫ (x : Cf (15 + 1)), en (GE (15 + 1) 8) (↑g) x
  have k2 := ge_le (u := 9) (f+(-t) • m).2 fun i j a b x => by simp [p i j a b x, pm i j a b x]; /-> i j : Fin (15 + 1);  a : i ≠ j;  b : ↑i < 9 ↔ ↑j < 9;  x : Fin (15 + 1) → Space  ⊢ -↑f x + t * ↑m x = t * ↑m x + -↑f x -/ ring
  --> k2 : 0 ≤ ∫ (x : Cf (15 + 1)), en (GE (15 + 1) 9) (↑(f + -t • m)) x
  rw [← HB_e, BF.q] at k2
  --> k2 : 0 ≤ (HB 15 (GE (15 + 1) 9)).b f f + 2 * -t * (HB 15 (GE (15 + 1) 9)).b m f + (-t) ^ 2 * (HB 15 (GE (15 + 1) 9)).b m m
  rw [en_sh g.2 _ (GE 16 9)] at k1
  --> k1 : 0 ≤ (∫ (x : Cf (15 + 1)), en (GE 16 9) (↑g) x) + (GE 16 9 - GE (15 + 1) 8) * ∫ (x : Cf (15 + 1)), ↑g x ^ 2
  rw [BF.s _ f g] at e2
  --> e2 : (HB 15 (GE 16 9)).b m f = (↑(#(Lo 16 8)) + 1) * (HB 15 (GE 16 9)).b g f
  simp only [HB_e, NB_e, sum_const, c1, c2, N, Nat.reduceAdd, nsmul_eq_mul, Nat.cast_ofNat] at b1 b2 n1 n2 e1 e2 k1 k2 e
  --> e : ∫ (x : Cf 16), en (GE 16 9) (↑f) x < 1 ∧ ∫ (x : Cf 16), en (GE 16 9) (↑f) x < t * d
  --> k1 : 0 ≤ (∫ (x : Cf 16), en (GE 16 9) (↑g) x) + (GE 16 9 - GE 16 8) * ∫ (x : Cf 16), ↑g x ^ 2
  --> b1 : ∫ (x : Cf 16), en L (↑g) x ≤ 4 ^ 7 * ∫ (x : Cf 16), en L (↑f) x
  --> b2 : ∫ (x : Cf 16), en L (↑m) x ≤ 4 ^ 8 * ∫ (x : Cf 16), en L (↑g) x
  --> n1 : ∫ (x : Cf 16), ↑g x ^ 2 = (7 + 1) * (1 - ∑ i ∈ Hi 16 9, (NB 16).b ((Sw i 8) f) f)
  --> n2 : ∑ i ∈ Hi 16 9, (NB 16).b ((Sw i 8) f) f ≤ 7 * (1 / 9)
  --> e1 : ∫ (x : Cf 16), en (GE 16 9) (↑g) x = (7 + 1) * (HB 15 (GE 16 9)).b g f
  --> e2 : (HB 15 (GE 16 9)).b m f = (8 + 1) * (HB 15 (GE 16 9)).b g f
  --> k2 : 0 ≤ (∫ (x : Cf 16), en (GE 16 9) (↑f) x) + 2 * -t * (HB 15 (GE 16 9)).b m f + (-t) ^ 2 * ∫ (x : Cf 16), en (GE 16 9) (↑m) x
  rw [en_sh f.2 _ (GE 16 9), N] at b1; rw [en_sh m.2 _ (GE 16 9)] at b2
  --> b1 : ∫ (x : Cf 16), en L (↑g) x ≤ 4 ^ 7 * ((∫ (x : Cf (15 + 1)), en (GE 16 9) (↑f) x) + (GE 16 9 - L) * 1)
  --> b2 : (∫ (x : Cf (15 + 1)), en (GE 16 9) (↑m) x) + (GE 16 9 - L) * ∫ (x : Cf (15 + 1)), ↑m x ^ 2 ≤ 4 ^ 8 * ∫ (x : Cf 16), en L (↑g) x
  have : 0 ≤ (GE 16 9-L)*∫ x, m.1 x^2 := mul_nonneg (by linarith) (by positivity)
  have u : ∫ x, en (GE 16 9) m.1 x ≤ 4^15*(1+GE 16 9-L) := by linarith [e.1]
  have v : 1 ≤ ∫ x, g.1 x^2 := by linarith
  have w : d ≤ (HB 15 (GE 16 9)).b m f := by have := mul_le_mul_of_nonneg_left v d0.le; subst hd; /-> d0 : 0 < GE 16 8 - GE 16 9;  ht : 4 ^ 15 * (1 + GE 16 9 - L) * t < GE 16 8 - GE 16 9;  e : ∫ (x : Cf 16), en (GE 16 9) (↑f) x < 1 ∧ ∫ (x : Cf 16), en (GE 16 9) (↑f) x < t * (GE 16 8 - GE 16 9);  this : (GE 16 8 - GE 16 9) * 1 ≤ (GE 16 8 - GE 16 9) * ∫ (x : Cf 16), ↑g x ^ 2  ⊢ GE 16 8 - GE 16 9 ≤ (HB 15 (GE 16 9)).b m f -/ linarith
  linarith [mul_le_mul_of_nonneg_left u (sq_nonneg t), mul_le_mul_of_nonneg_left w t0.le, mul_lt_mul_of_pos_left ht t0, e.2]
lemma en_ins {f : Cf (n+1) → ℝ} (h : T f) (E i z y) : en E f (ins i z y) = en E (fun z => f (ins i z y)) z + 1/2*Gi i f (ins i z y)+(rep i (ins i z y)-VV y)*f (ins i z y)^2 := by
  simp only [en, pot_ins, Fin.sum_univ_succAbove _ i, Gi, D_sl' h]; /-> ⊢ (∑ k, D (Pi.single i (ee k)) f (ins i z y) ^ 2 + ∑ i_1, ∑ k, D (Pi.single (i.succAbove i_1) (ee k)) f (ins i z y) ^ 2) / 2 + (pot z + rep i (ins i z y) - VV y - E) * f (ins i z y) ^ 2 = (∑ i_1, ∑ k, D (Pi.single (i.succAbove i_1) (ee k)) f (ins i z y) ^ 2) / 2 + (pot z - E) * f (ins i z y) ^ 2 + 1 / 2 * ∑ k, D (Pi.single i (ee k)) f (ins i z y) ^ 2 + … -/ ring
end EA

end
end
section
open MeasureTheory
noncomputable section
namespace EA
open Function Finset Filter Topology
variable {n : ℕ}
lemma far {e : ℝ} (he : 0 < e) (R : ℝ) : ∃ f : Space → ℝ, T f ∧ 0 < ∫ x, f x^2 ∧ ∫ x, G1 f x ≤ e*∫ x, f x^2 ∧ ∀ x, ‖x‖ < R → f x = 0 := by
  obtain ⟨f, -, b, c, -, d⟩ := exists_contDiff_tsupport_subset (n := ⊤) (univ_mem (f := 𝓝 (0:Space)))
  --> f : Space → ℝ;  b : HasCompactSupport f;  c : ContDiff ℝ (↑⊤) f;  d : f 0 = 1
  have h : T f := ⟨c, b⟩
  have p := sqpos h (x := 0) (by simp [d])
  --> p : 0 < ∫ (x : Space), f x ^ 2
  obtain ⟨s, s0, hs⟩ := exists_pos_mul_lt (mul_pos he p) (∫ x, G1 f x)
  --> s : ℝ;  s0 : 0 < s;  hs : (∫ (x : Space), G1 f x) * s < e * ∫ (x : Space), f x ^ 2
  obtain ⟨t, t0, rfl⟩ : ∃ t : ℝ, 0 < t ∧ t^2 = s := ⟨_, Real.sqrt_pos.2 s0, Real.sq_sqrt s0.le⟩
  obtain ⟨r, -, hr⟩ := b.exists_pos_le_norm
  --> r : ℝ;  hr : ∀ (x : Space), r ≤ ‖x‖ → f x = 0
  obtain ⟨v, hv⟩ := NormedSpace.exists_lt_norm ℝ Space (r+t*R)
  --> v : Space;  hv : r + t * R < ‖v‖
  have I (F : Space → ℝ) : ∫ x : Space, F (t • x+v) = (t^3)⁻¹*∫ x, F x := by
    rw [Measure.integral_comp_smul_of_nonneg volume (fun x => F (x+v)) t (hR := t0.le), integral_add_right_eq_self]; /-> ⊢ (t ^ Module.finrank ℝ Space)⁻¹ • ∫ (x : Space), F x = (t ^ 3)⁻¹ * ∫ (x : Space), F x -/ simp
  have G (x) : G1 (fun x => f (t • x+v)) x = t^2*G1 f (t • x+v) := by
    have : HasFDerivAt (fun x => f (t • x+v)) _ x := (Sm.df c _).hasFDerivAt.comp x (((hasFDerivAt_id x).const_smul t).add_const v)
    --> this : HasFDerivAt (fun x => f (t • x + v)) (fderiv ℝ f (t • x + v) ∘SL (t • ContinuousLinearMap.id ℝ Space)) x
    simp [G1, D, this.fderiv, mul_pow, mul_sum]
  refine ⟨fun x => f (t • x+v), ⟨c.comp (by fun_prop), cs_comp b _ (fun x => t⁻¹ • (x-v)) (by fun_prop) (by simp [t0.ne'])⟩, ?_, ?_, fun x hx => hr _ ?_⟩
  --> ⊢ 0 < ∫ (x : Space), (fun x => f (t • x + v)) x ^ 2
  · rw [I (f ·^2)]; /-> ⊢ 0 < (t ^ 3)⁻¹ * ∫ (x : Space), f x ^ 2 -/ positivity
  --> ⊢ ∫ (x : Space), G1 (fun x => f (t • x + v)) x ≤ e * ∫ (x : Space), (fun x => f (t • x + v)) x ^ 2
  · simp only [G, integral_const_mul]; rw [I (f ·^2), I]
    --> ⊢ t ^ 2 * ((t ^ 3)⁻¹ * ∫ (x : Space), G1 f x) ≤ e * ((t ^ 3)⁻¹ * ∫ (x : Space), f x ^ 2)
    linarith [mul_lt_mul_of_pos_left hs (show 0 < (t^3)⁻¹ by positivity)]
  --> x : Space;  hx : ‖x‖ < R  ⊢ r ≤ ‖t • x + v‖
  · have := norm_sub_le (t • x+v) (t • x)
    --> this : ‖t • x + v - t • x‖ ≤ ‖t • x + v‖ + ‖t • x‖
    simp [norm_smul, abs_of_pos t0] at this; /-> this : ‖v‖ ≤ ‖t • x + v‖ + t * ‖x‖ -/ nlinarith
lemma D_cm {E} [NormedAddCommGroup E] [NormedSpace ℝ E] {f : E → ℝ} (h : Sm f) (c : ℝ) (v x) : D v (fun x => c*f x) x = c*D v f x := D_smul h c v x
lemma lower : GE 17 9 ≤ GE 16 8 := by
  by_contra! H
  --> H : GE 16 8 < GE 17 9  ⊢ False
  obtain ⟨e, he⟩ : ∃ e, GE 17 9 = GE 16 8+20*e := ⟨(GE 17 9-GE 16 8)/20, by ring⟩
  have e0 : 0 < e := by linarith
  obtain ⟨f, h, p, N, l⟩ := ge_ap (ne_all 16 8) e0
  --> f : Cf (15 + 1) → ℝ;  h : T f;  p : Pauli 8 f;  N : ∫ (x : Cf (15 + 1)), f x ^ 2 = 1
  --> l : ∫ (x : Cf (15 + 1)), en (GE (15 + 1) 8) f x < e
  obtain ⟨r, -, hr⟩ := h.2.exists_pos_le_norm
  --> r : ℝ;  hr : ∀ (x : Cf (15 + 1)), r ≤ ‖x‖ → f x = 0
  have ei := inv_pos.2 e0
  --> ei : 0 < e⁻¹
  obtain ⟨g, k, g0, g1, g2⟩ := far e0 (r+e⁻¹)
  --> g : Space → ℝ;  k : T g;  g0 : 0 < ∫ (x : Space), g x ^ 2
  --> g1 : ∫ (x : Space), G1 g x ≤ e * ∫ (x : Space), g x ^ 2;  g2 : ∀ (x : Space), ‖x‖ < r + e⁻¹ → g x = 0
  let F : Cf 17 → ℝ := fun x => g (x 0)*f (fun j => x j.succ)
  have Fi (z y) : F (ins 0 z y) = g y*f z := by simp [F, ins]
  have t : T F := by
    refine ⟨(k.1.at 0).mul (h.1.comp (by fun_prop)), .intro ((IsCompact.prod k.2 h.2).image (f := fun p => (Fin.cons p.1 p.2 : Cf 17)) (by fun_prop)) fun x hx => by_contra fun z => hx ?_⟩
    --> x : Cf 17;  hx : x ∉ (fun p => Fin.cons p.1 p.2) '' tsupport g ×ˢ tsupport f;  z : ¬F x = 0
    --> ⊢ x ∈ (fun p => Fin.cons p.1 p.2) '' tsupport g ×ˢ tsupport f
    exact ⟨(x 0, Fin.tail x), ⟨subset_tsupport _ (left_ne_zero_of_mul z), subset_tsupport _ (right_ne_zero_of_mul z)⟩, by simp⟩
  have Z (x : Cf 17) (i) (i0 : i ≠ 0) (q : r < ‖x i‖) : F x = 0 := by
    obtain ⟨j, rfl⟩ := Fin.exists_succ_eq.2 i0
    --> j : Fin 16;  i0 : j.succ ≠ 0;  q : r < ‖x j.succ‖
    exact mul_eq_zero_of_right _ (hr _ (q.le.trans (norm_le_pi_norm (fun j : Fin 16 => x j.succ) j)))
  let P : TT 17 := ⟨F, t⟩
  have an (S : Finset (Fin 17)) (q : ∀ i ∈ S, i ≠ 0 ∧ ∀ j ∈ S, (i.val < 9 ↔ j.val < 9)) : Anti S P := by
    intro i a j b c
    --> i : Fin 17;  a : i ∈ S;  j : Fin 17;  b : j ∈ S;  c : i ≠ j  ⊢ (Sw i j) P = -P
    have w := (q i a).2 j b
    --> w : ↑i < 9 ↔ ↑j < 9
    obtain ⟨i, rfl⟩ := Fin.exists_succ_eq.2 (q i a).1
    --> i : Fin 16;  a : i.succ ∈ S;  c : i.succ ≠ j;  w : ↑i.succ < 9 ↔ ↑j < 9  ⊢ (Sw i.succ j) P = -P
    obtain ⟨j, rfl⟩ := Fin.exists_succ_eq.2 (q j b).1
    --> j : Fin 16;  b : j.succ ∈ S;  c : i.succ ≠ j.succ;  w : ↑i.succ < 9 ↔ ↑j.succ < 9
    --> ⊢ (Sw i.succ j.succ) P = -P
    ext x; show F _ = -F x
    --> x : Cf 17  ⊢ F (x ∘ ⇑(Equiv.swap i.succ j.succ)) = -F x
    have := p i j (by simpa using c) (by simp only [Fin.val_succ] at w; omega) fun j => x j.succ
    --> this : f ((fun j => x j.succ) ∘ ⇑(Equiv.swap i j)) = -f fun j => x j.succ
    simp only [F, comp_def, (Fin.succ_injective _).swap_apply, Equiv.swap_apply_of_ne_of_ne (q _ a).1.symm (q _ b).1.symm] at this ⊢
    --> this : (f fun x_1 => x ((Equiv.swap i j) x_1).succ) = -f fun j => x j.succ
    --> ⊢ (g (x 0) * f fun j_1 => x ((Equiv.swap i j) j_1).succ) = -(g (x 0) * f fun j => x j.succ)
    rw [this]; /-> ⊢ (g (x 0) * -f fun j => x j.succ) = -(g (x 0) * f fun j => x j.succ) -/ ring
  let S := (Lo 17 9).erase 0
  have a1 := (an S (by decide)).as (j := 0) (by decide)
  --> a1 : Anti (insert 0 S) (As S 0 P)
  have := ge_le (As S 0 P).2 ((pa 9 _).2 ⟨(show insert 0 S = Lo 17 9 by decide) ▸ a1, (an (Hi 17 9) (by decide)).o (by decide)⟩)
  --> this : 0 ≤ ∫ (x : Cf (16 + 1)), en (GE (16 + 1) 9) (↑(As S 0 P)) x
  rw [← HB_e, BF.as _ a1 (by decide), BF.ex, sum_eq_zero, sub_zero, HB_e] at this
  --> this : 0 ≤ (↑(#S) + 1) * ∫ (x : Cf (16 + 1)), en (GE (16 + 1) 9) (↑P) x
  · have q : 0 ≤ ∫ x, en (GE 17 9) F x := nonneg_of_mul_nonneg_right this (by positivity)
    have J : HI (fun p : Space × Cf 16 => en (GE 17 9) F (ins 0 p.2 p.1)) (∫ x, en (GE 17 9) F x) :=
      ⟨(ins_int 0 _).2 (en_i t _), (volume_preserving_piFinSuccAbove (fun _ => Space) 0).symm.integral_comp' _⟩
    have pr {a : Space → ℝ} {b : Cf 16 → ℝ} (u : Integrable a) (v : Integrable b) : HI (fun p : Space × Cf 16 => a p.1*b p.2) ((∫ x, a x)*∫ x, b x) := ⟨u.mul_prod v, integral_prod_mul _ _⟩
    have := J.le (((pr k.sq.i (en_i h (GE 16 8))).add ((pr k.g1.i h.sq.i).m (1/2))).sub ((pr k.sq.i h.sq.i).m (4*e))) (by
      --> ⊢ ∀ (x : Space × Cf 16), en (GE 17 9) F (ins 0 x.2 x.1) ≤ g x.1 ^ 2 * en (GE 16 8) f x.2 + 1 / 2 * (G1 g x.1 * f x.2 ^ 2) - 4 * e * (g x.1 ^ 2 * f x.2 ^ 2)
      rintro ⟨y, z⟩
      --> y : Space;  z : Cf 16
      --> ⊢ en (GE 17 9) F (ins 0 (y, z).2 (y, z).1) ≤ g (y, z).1 ^ 2 * en (GE 16 8) f (y, z).2 + 1 / 2 * (G1 g (y, z).1 * f (y, z).2 ^ 2) - 4 * e * (g (y, z).1 ^ 2 * f (y, z).2 ^ 2)
      have a : rep 0 (ins 0 z y)*(g y*f z)^2 ≤ 16*e*(g y*f z)^2 := by
        rcases lt_or_ge ‖y‖ (r+e⁻¹) with a | a
        --> a : ‖y‖ < r + e⁻¹
        · simp [g2 y a]
        --> a : r + e⁻¹ ≤ ‖y‖
        rcases le_total r ‖z‖ with b | b
        --> b : r ≤ ‖z‖
        · simp [hr z b]
        --> b : ‖z‖ ≤ r
        gcongr; rw [rep_ins]
        --> ⊢ ∑ j, ‖y - z j‖⁻¹ ≤ 16 * e
        exact (sum_le_sum (g := fun _ => e) fun j _ => inv_le_of_inv_le₀ e0 (by linarith [norm_sub_norm_le y (z j), norm_le_pi_norm z j])).trans (by simp)
      have b : 0 ≤ VV y*(g y*f z)^2 := mul_nonneg (sum_nonneg fun a _ => mul_nonneg (ZZ0 a) (by positivity)) (sq_nonneg _)
      have c : G1 (fun y => g y*f z) y = f z^2*G1 g y := by simp only [mul_comm _ (f z), G1, D_cm k.1, mul_pow, mul_sum]
      dsimp only; rw [en_ins t, ← G_sl t]; simp only [Fi, c]
      --> ⊢ en (GE 17 9) (fun z => g y * f z) z + 1 / 2 * (f z ^ 2 * G1 g y) + (rep 0 (ins 0 z y) - VV y) * (g y * f z) ^ 2 ≤ g y ^ 2 * en (GE 16 8) f z + 1 / 2 * (G1 g y * f z ^ 2) - 4 * e * (g y ^ 2 * f z ^ 2)
      simp only [en, Gi, D_cm h.1, mul_pow, ← mul_sum, he]; /-> ⊢ (g y ^ 2 * ∑ i, ∑ i_1, D (Pi.single i (ee i_1)) f z ^ 2) / 2 + (pot z - (GE 16 8 + 20 * e)) * (g y ^ 2 * f z ^ 2) + 1 / 2 * (f z ^ 2 * G1 g y) + (rep 0 (ins 0 z y) - VV y) * (g y ^ 2 * f z ^ 2) ≤ g y ^ 2 * ((∑ i, ∑ k, D (Pi.single i (ee k)) f z ^ 2) / 2 + (pot z - GE 16 8) * f z ^ 2) + 1 / 2 * (G1 g y * f z ^ 2) - 4 * e * (g y ^ 2 * f z ^ 2) -/ linarith)
    --> this : ∫ (x : Cf 17), en (GE 17 9) F x ≤ ((∫ (x : Space), g x ^ 2) * ∫ (x : Cf 16), en (GE 16 8) f x) + 1 / 2 * ((∫ (x : Space), G1 g x) * ∫ (x : Cf 16), f x ^ 2) - 4 * e * ((∫ (x : Space), g x ^ 2) * ∫ (x : Cf 16), f x ^ 2)
    rw [N] at this; /-> this : ∫ (x : Cf 17), en (GE 17 9) F x ≤ … + 1 / 2 * ((∫ (x : Space), G1 g x) * 1) - 4 * e * ((∫ (x : Space), g x ^ 2) * 1) -/ nlinarith
  --> this : 0 ≤ (↑(#S) + 1) * ((HB 16 (GE (16 + 1) 9)).b P P - ∑ i ∈ S, (HB 16 (GE (16 + 1) 9)).b ((Sw i 0) P) P)
  --> ⊢ ∀ x ∈ S, (HB 16 (GE (16 + 1) 9)).b ((Sw x 0) P) P = 0
  intro i m
  --> i : Fin 17;  m : i ∈ S  ⊢ (HB 16 (GE (16 + 1) 9)).b ((Sw i 0) P) P = 0
  refine integral_eq_zero_of_ae (.of_forall fun x => ?_)
  --> x : Cf (16 + 1)  ⊢ bi (GE (16 + 1) 9) (↑((Sw i 0) P)) (↑P) x = 0 x
  have z {a b : Cf 17 → ℝ} (E) (q : a =ᶠ[𝓝 x] 0) : bi E a b x = 0 := by simp [bi, D, q.fderiv_eq, q.eq_of_nhds]
  have c : ContinuousAt (fun x : Cf 17 => ‖x 0‖) x := (continuous_apply 0).norm.continuousAt
  rcases lt_or_ge r ‖x 0‖ with a | a
  --> a : r < ‖x 0‖
  · exact z _ ((c.eventually (lt_mem_nhds a)).mono fun x q => Z _ i (mem_erase.1 m).1 (by simpa using q))
  --> a : ‖x 0‖ ≤ r
  · rw [bi_s]; /-> ⊢ bi (GE (16 + 1) 9) (↑P) (↑((Sw i 0) P)) x = 0 x -/ exact z _ ((c.eventually (gt_mem_nhds (show _ < r+e⁻¹ by linarith))).mono fun x q => mul_eq_zero_of_left (g2 _ q) _)
lemma pauli1 (f : TT (n+2)) (f1 : ∫ x, f.1 x^2 = 1) {S} (p : Anti S f) {b : Space → ℝ} (m : BM b) (ib : Integrable b) :
    ∃ v : Fin (n+2) → ℝ, (∀ i, HI (fun z => (∫ y, b y*f.1 (ins i z y))^2) (v i)) ∧ ∑ i ∈ S, v i ≤ ∫ y, b y^2 := by
  have h : T f.1 := f.2
  let φ (i z) := ∫ y, b y*f.1 (ins i z y)
  have mi (i : Fin (n+2)) : Measurable fun p : Space × Cf (n+1) => ins i p.2 p.1 := (MeasurableEquiv.piFinSuccAbove (fun _ => Space) i).symm.measurable
  have iφ (i) : Integrable (φ i) := by simpa using sl_int i ((m.at i).im h.i)
  have bφ (i) : BM (φ i) := by
    obtain ⟨k, C, l⟩ := h.b
    --> k : Measurable ↑f;  C : ℝ;  l : ∀ (x : Cf (n + 2)), |↑f x| ≤ C
    refine ⟨((m.1.comp measurable_fst).mul (k.comp (mi i))).stronglyMeasurable.integral_prod_left'.measurable, ∫ y, |b y| * C, fun z => ?_⟩
    --> z : Cf (n + 1)  ⊢ |φ i z| ≤ ∫ (y : Space), |b y| * C
    exact norm_integral_le_of_norm_le (f := fun y => b y*f.1 (ins i z y)) (ib.abs.mul_const C) (.of_forall fun y => by simp only [norm_mul, Real.norm_eq_abs]; gcongr; /-> y : Space  ⊢ |↑f (ins i z y)| ≤ C -/ exact l _)
  let F (i) (x : Cf (n+2)) := b (x i)*φ i (fun j => x (i.succAbove j))
  have Fi (i z y) : F i (ins i z y) = b y*φ i z := by simp [F]
  have Fu (i x) : F i x = b (x i)*∫ y, b y*f.1 (update x i y) := by simp only [← Fin.insertNth_removeNth]; /-> ⊢ F i x = b (x i) * ∫ (y : Space), b y * ↑f (i.insertNth y (i.removeNth x)) -/ rfl
  have iF (i) : Integrable (F i) := by rw [← ins_int i]; simp only [Fi]; /-> ⊢ Integrable (fun p => b p.1 * φ i p.2) (volume.prod volume) -/ exact ib.mul_prod (iφ i)
  have bF (i) : BM (F i) := (m.at i).mul ⟨(bφ i).1.comp (by fun_prop), (bφ i).2.imp fun _ h _ => h _⟩
  let v i := ∫ z, φ i z^2
  refine ⟨v, fun i => ⟨by simpa only [pow_two] using (bφ i).im (iφ i), rfl⟩, ?_⟩
  --> ⊢ ∑ i ∈ S, v i ≤ ∫ (y : Space), b y ^ 2
  set N := ∫ y, b y^2
  --> ⊢ ∑ i ∈ S, v i ≤ N
  have A (i) : HI (fun x => F i x*f.1 x) (v i) := by
    refine ⟨(bF i).im h.i, ?_⟩
    --> ⊢ ∫ (x : Cf (n + 2)), F i x * ↑f x = v i
    rw [sl_eq i ((bF i).im h.i)]; simp only [Fi, mul_right_comm _ (φ i _), integral_mul_const, v, pow_two]; /-> ⊢ ∫ (z : Cf (n + 1)), (∫ (a : Space), b a * ↑f (ins i z a)) * φ i z = ∫ (z : Cf (n + 1)), φ i z * φ i z -/ rfl
  have B (i) (a : i ∈ S) (j) (c : j ∈ S) : HI (fun x => F i x*F j x) (if i = j then N*v i else 0) := by
    have I := (bF i).im (iF j)
    --> I : Integrable (fun x => F i x * F j x) volume
    refine ⟨I, ?_⟩
    --> ⊢ ∫ (x : Cf (n + 2)), F i x * F j x = if i = j then N * v i else 0
    rw [sl_eq i I]; split_ifs with e
    --> e : i = j  ⊢ ∫ (z : Cf (n + 1)) (y : Space), F i (ins i z y) * F j (ins i z y) = N * v i
    · subst e; simp only [Fi, ← pow_two, mul_pow, integral_mul_const, integral_const_mul]; /-> c : i ∈ S;  I : Integrable (fun x => F i x * F i x) volume  ⊢ (∫ (a : Space), b a ^ 2) * ∫ (a : Cf (n + 1)), φ i a ^ 2 = N * v i -/ rfl
    --> e : ¬i = j  ⊢ ∫ (z : Cf (n + 1)) (y : Space), F i (ins i z y) * F j (ins i z y) = 0
    refine integral_eq_zero_of_ae (.of_forall fun z => ?_)
    --> z : Cf (n + 1)  ⊢ (fun z => ∫ (y : Space), F i (ins i z y) * F j (ins i z y)) z = 0 z
    obtain ⟨k, hk⟩ := Fin.exists_succAbove_eq (Ne.symm e)
    --> k : Fin (n + 1);  hk : i.succAbove k = j
    let K (y w : Space) := f.1 (update (ins i z y) j w)*(b y*b w)
    have s (y w) : K w y = -K y w := by
      have : f.1 (update (ins i z y) j w ∘ Equiv.swap i j) = -f.1 (update (ins i z y) j w) := congrArg (·.1 (update (ins i z y) j w)) (p i a j c e)
      simp only [K]; rw [← neg_mul, ← this, mul_comm (b y)]; congr 2
      --> ⊢ ↑f (update (ins i z w) j y) = ↑f (update (ins i z y) j w ∘ ⇑(Equiv.swap i j))
      rw [ins_eq]; refine congrArg f.1 ?_; funext l; simp only [comp_apply, update_apply, Equiv.swap_apply_def]; clear * - e; /-> l : Fin (n + 2)  ⊢ (if l = j then y else if l = i then w else ins i z 0 l) = if (if l = i then j else if l = j then i else l) = j then w else if (if l = i then j else if l = j then i else l) = i then y else ins i z 0 (if l = i then j else if l = j then i else l) -/ grind
    have bK : BM fun q : Space × Space => f.1 (update (ins i z q.1) j q.2) := ⟨h.b.1.comp (by rw [ins_eq]; fun_prop), h.b.2.imp fun _ h _ => h _⟩
    have w := integral_integral_swap (f := K) (bK.im (ib.mul_prod ib))
    --> w : ∫ (x : Space), ∫ (y : Space), K x y ∂volume ∂volume = ∫ (y : Space), ∫ (x : Space), K x y ∂volume ∂volume
    have w2 : ∫ y, ∫ x, K x y = -∫ y, ∫ x, K y x := by simp only [← integral_neg, ← s]
    have this (y) : F i (ins i z y)*F j (ins i z y) = φ i z*b (z k)*∫ w, K y w := by
      rw [Fi, Fu, show ins i z y j = z k by simp [← hk]]; simp only [← integral_const_mul]; congr 1; funext w; simp only [K]; /-> w : Space  ⊢ b y * φ i z * (b (z k) * (b w * ↑f (update (ins i z y) j w))) = φ i z * b (z k) * (↑f (update (ins i z y) j w) * (b y * b w)) -/ ring
    simp only [this, integral_const_mul]; /-> ⊢ φ i z * b (z k) * ∫ (a : Space) (w : Space), K a w = 0 z -/ exact mul_eq_zero_of_right _ (by linarith)
  have Q (t : ℝ) := ((HI.sum S fun i _ => A i).m (2*t)).le (((HI.sum S fun i a => HI.sum S (B i a))).add ((hi h.sq.i).m (t^2))) fun x => by
    --> t : ℝ;  x : Cf (n + 2)
    --> ⊢ 2 * t * ∑ i ∈ S, F i x * ↑f x ≤ ∑ i ∈ S, ∑ i_1 ∈ S, F i x * F i_1 x + t ^ 2 * ↑f x ^ 2
    simp only [← mul_sum, ← sum_mul]; /-> ⊢ 2 * t * ((∑ i ∈ S, F i x) * ↑f x) ≤ (∑ i ∈ S, F i x) * ∑ i ∈ S, F i x + t ^ 2 * ↑f x ^ 2 -/ linarith [sq_nonneg (∑ i ∈ S, F i x-t*f.1 x)]
  --> Q : ∀ (t : ℝ), 2 * t * ∑ i ∈ S, v i ≤ (∑ i ∈ S, ∑ i_1 ∈ S, if i = i_1 then N * v i else 0) + t ^ 2 * ∫ (x : Cf (n + 2)), ↑f x ^ 2
  have := Q (∑ i ∈ S, v i)
  --> this : (2 * ∑ i ∈ S, v i) * ∑ i ∈ S, v i ≤ (∑ i ∈ S, ∑ i_1 ∈ S, if i = i_1 then N * v i else 0) + (∑ i ∈ S, v i) ^ 2 * ∫ (x : Cf (n + 2)), ↑f x ^ 2
  simp +contextual [← mul_sum, f1] at this
  --> this : (2 * ∑ i ∈ S, v i) * ∑ i ∈ S, v i ≤ N * ∑ i ∈ S, v i + (∑ i ∈ S, v i) ^ 2
  have N0 : 0 ≤ N := by positivity
  by_contra! c; /-> c : N < ∑ i ∈ S, v i  ⊢ False -/ nlinarith
lemma pauli {f : Cf (n+2) → ℝ} (h : T f) {u} (p : Pauli u f) (f1 : ∫ x, f x^2 = 1) {b : Space → ℝ} (m : BM b) (ib : Integrable b) :
    ∃ v : Fin (n+2) → ℝ, (∀ i, HI (fun z => (∫ y, b y*f (ins i z y))^2) (v i)) ∧ ∑ i, v i ≤ 2*∫ y, b y^2 := by
  have p := (pa u ⟨f, h⟩).1 p
  --> p : Anti (Lo (n + 2) u) ⟨f, h⟩ ∧ Anti (Hi (n + 2) u) ⟨f, h⟩
  obtain ⟨v, a, b⟩ := pauli1 _ f1 p.1 m ib
  --> m : BM b✝;  ib : Integrable b✝ volume;  v : Fin (n + 2) → ℝ
  --> a : ∀ (i : Fin (n + 1 + 1)), HI (fun z => (∫ (y : Space), b✝ y * ↑⟨f, h⟩ (ins i z y)) ^ 2) (v i)
  --> b : ∑ i ∈ Lo (n + 2) u, v i ≤ ∫ (y : Space), b✝ y ^ 2
  --> ⊢ ∃ v, (∀ (i : Fin (n + 1 + 1)), HI (fun z => (∫ (y : Space), b✝ y * f (ins i z y)) ^ 2) (v i)) ∧ ∑ i, v i ≤ 2 * ∫ (y : Space), b✝ y ^ 2
  obtain ⟨w, c, d⟩ := pauli1 _ f1 p.2 m ib
  --> w : Fin (n + 2) → ℝ
  --> c : ∀ (i : Fin (n + 1 + 1)), HI (fun z => (∫ (y : Space), b✝ y * ↑⟨f, h⟩ (ins i z y)) ^ 2) (w i)
  --> d : ∑ i ∈ Hi (n + 2) u, w i ≤ ∫ (y : Space), b✝ y ^ 2
  obtain rfl : v = w := funext fun i => (a i).e.symm.trans (c i).e
  refine ⟨v, a, ?_⟩
  --> ⊢ ∑ i, v i ≤ 2 * ∫ (y : Space), b✝ y ^ 2
  rw [← sum_filter_add_sum_filter_not _ (fun i : Fin (n+2) => i.val < u), two_mul]; /-> ⊢ ∑ x with ↑x < u, v x + ∑ x with ¬↑x < u, v x ≤ (∫ (y : Space), b✝ y ^ 2) + ∫ (y : Space), b✝ y ^ 2 -/ exact add_le_add b d
def Bd (C : ℝ) (F : Space → ℝ) := Sm F ∧ ∀ x, |F x| ≤ C ∧ ∀ k, |D (ee k) F x| ≤ C
lemma Bd.b {C F} (h : Bd C F) : BM F := ⟨h.1.continuous.measurable, C, fun x => (h.2 x).1⟩
lemma sqb {a b : ℝ} (h : |a| ≤ b) : a^2 ≤ b^2 := sq_le_sq' (abs_le.1 h).1 (abs_le.1 h).2
lemma D_at {F} (h : Sm F) (i j : Fin n) (v x) : D (Pi.single j v) (fun x : Cf n => F (x i)) x = if i = j then D v F (x i) else 0 := by
  refine (D_comp h (ContinuousLinearMap.proj (R := ℝ) (φ := fun _ => Space) i) _ x).trans ?_
  --> ⊢ D ((ContinuousLinearMap.proj i) (Pi.single j v)) F ((ContinuousLinearMap.proj i) x) = if i = j then D v F (x i) else 0
  split_ifs with e <;> simp [e, D]
lemma ims {f : Cf 17 → ℝ} (h : T f) (p : Pauli 9 f) {C F} (b : Bd C F) {t : ℝ} (t0 : 0 < t) (t1 : t*(17*C^2) ≤ 1/2) :
    t*∑ i, ((∫ x, en (GE 17 9) (fun x => F (x i)*f x) x) - 1/2*∫ x, G1 F (x i)*f x^2) ≤ (∫ x, en (GE 17 9) f x)+51*t^2*C^4*∫ x, f x^2 := by
  let γ (x : Cf 17) := ∑ i, F (x i)^2
  have g1 (x) : 1/2 ≤ 1-t*γ x := by
    have : γ x ≤ 17*C^2 := (sum_le_sum fun i _ => sqb (b.2 (x i)).1).trans (by simp)
    nlinarith
  have sg : Sm γ := ContDiff.sum fun i _ => (b.1.at i).pow 2
  let H x := √(1-t*γ x)
  have sH : Sm H := (contDiff_const.sub (contDiff_const.mul sg)).sqrt fun x => by linarith [g1 x]
  have H2 (x) : H x^2 = 1-t*γ x := Real.sq_sqrt (by linarith [g1 x])
  have dH (j v x) : H x*D (Pi.single j v) H x = -t*(F (x j)*D v F (x j)) := by
    have a := D_mul sH sH (Pi.single j v) x
    --> a : D (Pi.single j v) (fun x => H x * H x) x = D (Pi.single j v) H x * H x + H x * D (Pi.single j v) H x
    have c : D (Pi.single j v) (fun x => H x*H x) x = -t*∑ i, D (Pi.single j v) (fun x : Cf 17 => F (x i)*F (x i)) x := by
      simp only [← pow_two, H2, D]; rw [fderiv_const_sub, fderiv_const_mul (sg.df x), fderiv_fun_sum fun i _ => Sm.df ((b.1.at i).pow 2) x]; /-> ⊢ (-(t • ∑ i, fderiv ℝ (fun x => F (x i) ^ 2) x)) (Pi.single j v) = -t * ∑ i, (fderiv ℝ (fun x => F (x i) ^ 2) x) (Pi.single j v) -/ simp
    simp only [D_mul (b.1.at _) (b.1.at _), D_at b.1] at c; simp [sum_add_distrib] at c; /-> c : D (Pi.single j v) (fun x => H x * H x) x = -(t * (D v F (x j) * F (x j) + F (x j) * D v F (x j))) -/ linarith
  have P := ge_le (u := 9) (h.ml sH) fun i j a c x => by
    --> i j : Fin (16 + 1);  a : i ≠ j;  c : ↑i < 9 ↔ ↑j < 9;  x : Fin (16 + 1) → Space
    --> ⊢ H (x ∘ ⇑(Equiv.swap i j)) * f (x ∘ ⇑(Equiv.swap i j)) = -(H x * f x)
    have : γ (x ∘ Equiv.swap i j) = γ x := Equiv.sum_comp (Equiv.swap i j) fun i => F (x i)^2
    simp only [H, this, p i j a c x, mul_neg]
  --> P : 0 ≤ ∫ (x : Cf (16 + 1)), en (GE (16 + 1) 9) (fun x => H x * f x) x
  have sG : Sm (G1 F) := ContDiff.sum fun k _ => (b.1.d _).pow 2
  refine (le_add_of_nonneg_left P).trans (((hi (en_i (h.ml sH) _)).add ((HI.sum univ fun i _ => (hi (en_i (h.ml (b.1.at i)) _)).sub ((hi (h.sq.ml (sG.at i)).i).m _)).m t)).le ((hi (en_i h _)).add ((hi h.sq.i).m _)) fun x => ?_)
  --> x : Cf (16 + 1)
  --> ⊢ en (GE (16 + 1) 9) (fun x => H x * f x) x + t * ∑ i, (… - 1 / 2 * (G1 F (x i) * f x ^ 2)) ≤ en (GE 17 9) f x + 51 * t ^ 2 * C ^ 4 * f x ^ 2
  have K (j k) : D (Pi.single j (ee k)) (fun x => H x*f x) x^2+t*∑ i, D (Pi.single j (ee k)) (fun x => F (x i)*f x) x^2 ≤ D (Pi.single j (ee k)) f x^2+t*(D (ee k) F (x j)^2*f x^2)+2*t^2*C^4*f x^2 := by
    have d := dH j (ee k) x
    --> d : H x * D (Pi.single j (ee k)) H x = -t * (F (x j) * D (ee k) F (x j))
    simp only [D_mul sH h.1, D_mul (b.1.at _) h.1, D_at b.1]
    --> ⊢ (D (Pi.single j (ee k)) H x * f x + H x * D (Pi.single j (ee k)) f x) ^ 2 + t * ∑ x_1, ((if x_1 = j then D (ee k) F (x x_1) else 0) * f x + F (x x_1) * D (Pi.single j (ee k)) f x) ^ 2 ≤ …
    generalize D (Pi.single j (ee k)) f x = a
    --> a : ℝ
    --> ⊢ (D (Pi.single j (ee k)) H x * f x + H x * a) ^ 2 + t * ∑ x_1, (… + F (x x_1) * a) ^ 2 ≤ a ^ 2 + … + 2 * t ^ 2 * C ^ 4 * f x ^ 2
    generalize D (Pi.single j (ee k)) H x = c at *
    --> c : ℝ;  d : H x * c = -t * (F (x j) * D (ee k) F (x j))  ⊢ (c * f x + H x * a) ^ 2 + … ≤ …
    have e (i) : ((if i = j then D (ee k) F (x i) else 0)*f x+F (x i)*a)^2 = F (x i)^2*a^2+if i = j then D (ee k) F (x i)*f x*(D (ee k) F (x i)*f x+2*F (x i)*a) else 0 := by split_ifs <;> ring
    have u : (H x*c)^2 ≤ t^2*(C^2*C^2) := by
      rw [d, mul_pow, mul_pow, neg_sq]; gcongr _*(?_*?_); /-> ⊢ F (x j) ^ 2 ≤ C ^ 2 -/ exacts [sqb (b.2 _).1, sqb ((b.2 _).2 _)]
    have v : c^2 ≤ 2*t^2*C^4 := by rw [mul_pow, H2] at u; /-> u : (1 - t * γ x) * c ^ 2 ≤ t ^ 2 * (C ^ 2 * C ^ 2) -/ linarith [mul_le_mul_of_nonneg_right (g1 x) (sq_nonneg c)]
    simp only [e, sum_add_distrib, ← sum_mul, sum_ite_eq', mem_univ, if_true]
    --> ⊢ (c * f x + H x * a) ^ 2 + t * ((∑ i, F (x i) ^ 2) * a ^ 2 + D (ee k) F (x j) * f x * (D (ee k) F (x j) * f x + 2 * F (x j) * a)) ≤ …
    have w := H2 x; simp only [γ] at w
    --> w : H x ^ 2 = 1 - t * ∑ i, F (x i) ^ 2
    linear_combination f x^2*v+a^2*w+2*a*f x*d
  have := sum_le_sum (s := univ) fun j _ => sum_le_sum (s := univ) fun k _ => K j k
  --> this : ∑ i, ∑ i_1, (D (Pi.single i (ee i_1)) (fun x => H x * f x) x ^ 2 + t * ∑ i_2, D (Pi.single i (ee i_1)) (fun x => F (x i_2) * f x) x ^ 2) ≤ ∑ i, ∑ i_1, (D (Pi.single i (ee i_1)) f x ^ 2 + t * (D (ee i_1) F (x i) ^ 2 * f x ^ 2) + 2 * t ^ 2 * C ^ 4 * f x ^ 2)
  simp only [sum_add_distrib, sum_const, ← mul_sum, ← sum_mul, card_univ, Fintype.card_fin, nsmul_eq_mul, Nat.cast_ofNat] at this
  --> this : ∑ x_1, ∑ x_2, D (Pi.single x_1 (ee x_2)) (fun x => H x * f x) x ^ 2 + t * ∑ i, ∑ i_1, … ≤ ∑ x_1, ∑ x_2, D (Pi.single x_1 (ee x_2)) f x ^ 2 + t * ((∑ i, ∑ i_1, D (ee i_1) F (x i) ^ 2) * f x ^ 2) + 17 * (3 * (2 * t ^ 2 * C ^ 4 * f x ^ 2))
  rw [sum_comm_cycle] at this
  --> this : … + t * ∑ z, ∑ x_1, ∑ y, D (Pi.single x_1 (ee y)) (fun x => F (x z) * f x) x ^ 2 ≤ …
  have w := H2 x; simp only [γ] at w
  --> w : H x ^ 2 = 1 - t * ∑ i, F (x i) ^ 2
  simp only [en, Gi, G1, sum_sub_distrib, sum_add_distrib, mul_pow, ← mul_sum, ← sum_mul, ← sum_div, Nat.reduceAdd]
  linear_combination this/2+(pot x-GE 17 9)*f x^2*w
def OB (I : ℝ) (W : Space → ℝ) (K : ℕ) (a : ℕ → Space → ℝ) := ∀ u, T u →
  ∫ x, VV x*u x^2 ≤ 1/2*(∫ x, G1 u x)+I*(∫ x, u x^2)+(∫ x, W x*u x^2)+∑ k ∈ range K, (∫ x, a k x*u x)^2
lemma remove {f : Cf 17 → ℝ} (h : T f) (p : Pauli 9 f) {F} (s : Sm F) {I W K a} (o : OB I W K a) (w : BM W) (l : I ≤ GE 16 8-GE 17 9) (i) {v : ℕ → ℝ}
    (hv : ∀ k, HI (fun z => (∫ y, F y*a k y*f (ins i z y))^2) (v k)) :
    ∫ x, F (x i)^2*(rep i x*f x^2-W (x i)*f x^2) ≤ (∫ x, en (GE 17 9) (fun x => F (x i)*f x) x)+∑ k ∈ range K, v k := by
  set u := fun x : Cf 17 => F (x i)*f x with hu
  --> ⊢ … ≤ (∫ (x : Cf (16 + 1)), en (GE 17 9) u x) + ∑ k ∈ range K, v k
  have t : T u := h.ml (s.at i)
  obtain ⟨V, iV, -⟩ := V_i t i
  --> V : ℝ;  iV : HI (fun x => VV (x i) * u x ^ 2) V
  have iW := hi ((w.at i).im t.sq.i)
  --> iW : HI (fun x => W (x i) * u x ^ 2) (∫ (x : Cf (16 + 1)), W (x i) * u x ^ 2)
  have iG := hi (t.gi i).i
  --> iG : HI (Gi i u) (∫ (x : Cf 17), Gi i u x)
  have iR := hi (rep_i t i)
  --> iR : HI (fun x => rep i x * u x ^ 2) (∫ (x : Cf (16 + 1)), rep i x * u x ^ 2)
  have A := (iV.sl i).le (((((iG.sl i).m (1/2)).add (((hi t.sq.i).sl i).m I)).add (iW.sl i)).add (HI.sum (range K) fun k _ => hv k)) fun z => by
    --> z : Cf 16
    --> ⊢ ∫ (y : Space), VV (ins i z y i) * u (ins i z y) ^ 2 ≤ (((1 / 2 * ∫ (y : Space), Gi i u (ins i z y)) + I * ∫ (y : Space), u (ins i z y) ^ 2) + ∫ (y : Space), W (ins i z y i) * u (ins i z y) ^ 2) + ∑ i_1 ∈ range K, (∫ (y : Space), F y * a i_1 y * f (ins i z y)) ^ 2
    have e (k y) : F y*a k y*f (ins i z y) = a k y*u (ins i z y) := by simp [u]; /-> ⊢ F y * a k y * f (ins i z y) = a k y * (F y * f (ins i z y)) -/ ring
    simpa only [G_sl t, ins_same, e] using o _ (t.sl i z)
  --> A : V ≤ (((1 / 2 * ∫ (x : Cf 17), Gi i u x) + I * ∫ (x : Cf 17), u x ^ 2) + ∫ (x : Cf (16 + 1)), W (x i) * u x ^ 2) + ∑ i ∈ range K, v i
  have B := (((hi (en_i t (GE 16 8))).sub (iG.m (1/2))).sub iR).add iV
  --> B : HI (fun x => en (GE 16 8) u x - 1 / 2 * Gi i u x - rep i x * u x ^ 2 + VV (x i) * u x ^ 2) ((((∫ (x : Cf (16 + 1)), en (GE 16 8) u x) - 1 / 2 * ∫ (x : Cf 17), Gi i u x) - ∫ (x : Cf (16 + 1)), rep i x * u x ^ 2) + V)
  have C := B.e
  --> C : ∫ (x : Cf (16 + 1)), en (GE 16 8) u x - 1 / 2 * Gi i u x - rep i x * u x ^ 2 + VV (x i) * u x ^ 2 = (((∫ (x : Cf (16 + 1)), en (GE 16 8) u x) - 1 / 2 * ∫ (x : Cf 17), Gi i u x) - ∫ (x : Cf (16 + 1)), rep i x * u x ^ 2) + V
  rw [sl_eq' i B.i] at C
  --> C : ∫ (y : Space) (z : Cf 16), en (GE 16 8) u (ins i z y) - 1 / 2 * Gi i u (ins i z y) - rep i (ins i z y) * u (ins i z y) ^ 2 + VV (ins i z y i) * u (ins i z y) ^ 2 = …
  have P := C.le.trans' (integral_nonneg fun y => by
    --> y : Space
    --> ⊢ 0 y ≤ ∫ (z : Cf 16), en (GE 16 8) u (ins i z y) - 1 / 2 * Gi i u (ins i z y) - rep i (ins i z y) * u (ins i z y) ^ 2 + VV (ins i z y i) * u (ins i z y) ^ 2
    have ty := t.sl' i y
    --> ty : T fun z => u (ins i z y)
    obtain ⟨m, m1, m2⟩ : ∃ m, GE 16 8 ≤ GE 16 m ∧ ∀ j : Fin 16, (i.succAbove j).val < 9 ↔ j.val < m := by
      by_cases c : i.val < 9
      --> c : ↑i < 9
      exacts [⟨8, le_rfl, by clear * - c; revert i; decide⟩, ⟨9, spin, by clear * - c; revert i; /-> ⊢ ∀ (i : Fin (16 + 1)), ¬↑i < 9 → ∀ (j : Fin 16), ↑(i.succAbove j) < 9 ↔ ↑j < 9 -/ decide⟩]
    have q := ge_le (u := m) ty fun j k c d z => by
      --> j k : Fin (15 + 1);  c : j ≠ k;  d : ↑j < m ↔ ↑k < m;  z : Fin (15 + 1) → Space
      --> ⊢ u (ins i (z ∘ ⇑(Equiv.swap j k)) y) = -u (ins i z y)
      have : ins i (z ∘ Equiv.swap j k) y = ins i z y ∘ Equiv.swap (i.succAbove j) (i.succAbove k) := by
        funext r; induction r using i.succAboveCases
        --> ⊢ ins i (z ∘ ⇑(Equiv.swap j k)) y i = (ins i z y ∘ ⇑(Equiv.swap (i.succAbove j) (i.succAbove k))) i
        · simp [Equiv.swap_apply_of_ne_of_ne]
        --> j✝ : Fin 16  ⊢ ins i (z ∘ ⇑(Equiv.swap j k)) y (i.succAbove j✝) = (ins i z y ∘ …) (i.succAbove j✝)
        · simp [Fin.succAbove_right_injective.swap_apply]
      simp only [u, ins_same]; /-> ⊢ F y * f (ins i (z ∘ ⇑(Equiv.swap j k)) y) = -(F y * f (ins i z y)) -/ rw [this, p _ _ (by simpa using c) (by rwa [m2, m2]), mul_neg]
    --> q : 0 ≤ ∫ (x : Cf (15 + 1)), en (GE (15 + 1) m) (fun z => u (ins i z y)) x
    have : 0 ≤ ∫ z, en (GE 16 8) (fun z => u (ins i z y)) z := by
      rw [en_sh ty _ (GE 16 m)]; /-> ⊢ 0 ≤ (∫ (x : Cf (15 + 1)), en (GE 16 m) (fun z => u (ins i z y)) x) + (GE 16 m - GE 16 8) * ∫ (x : Cf (15 + 1)), u (ins i x y) ^ 2 -/ exact add_nonneg q (mul_nonneg (by linarith) (by positivity))
    refine this.trans_eq ?_; congr 1; funext z; rw [en_ins t, ins_same]; /-> z : Cf 16  ⊢ en (GE 16 8) (fun z => u (ins i z y)) z = en (GE 16 8) (fun z => u (ins i z y)) z + 1 / 2 * Gi i u (ins i z y) + (rep i (ins i z y) - VV y) * u (ins i z y) ^ 2 - 1 / 2 * Gi i u (ins i z y) - … + VV y * u (ins i z y) ^ 2 -/ ring)
  --> P : 0 ≤ (((∫ (x : Cf (16 + 1)), en (GE 16 8) u x) - 1 / 2 * ∫ (x : Cf 17), Gi i u x) - ∫ (x : Cf (16 + 1)), rep i x * u x ^ 2) + V
  rw [((iR.sub iW).cg (g := fun x => F (x i)^2*(rep i x*f x^2-W (x i)*f x^2)) fun x => by simp only [u]; ring).e, en_sh t _ (GE 16 8)]
  --> ⊢ (∫ (x : Cf (16 + 1)), rep i x * u x ^ 2) - ∫ (x : Cf (16 + 1)), W (x i) * u x ^ 2 ≤ ((∫ (x : Cf (16 + 1)), en (GE 16 8) u x) + (GE 16 8 - GE 17 9) * ∫ (x : Cf (16 + 1)), u x ^ 2) + ∑ k ∈ range K, v k
  linarith [mul_le_mul_of_nonneg_right l (show 0 ≤ ∫ x, u x^2 by positivity)]
def Ap (f : Space → ℝ) := ∃ C, ∃ F : ℕ → Space → ℝ, (∀ n, Bd C (F n)) ∧ ∀ᵐ x, ∀ᶠ n in atTop, F n =ᶠ[𝓝 x] f
lemma dct {α} [MeasureSpace α] {F : ℕ → α → ℝ} {f k : α → ℝ} {C} (m : ∀ n, Measurable (F n)) (b : ∀ n x, |F n x| ≤ C)
    (e : ∀ᵐ x, ∀ᶠ n in atTop, F n x = f x) (i : Integrable k) : Integrable (fun x => f x*k x) ∧ Tendsto (fun n => ∫ x, F n x*k x) atTop (𝓝 (∫ x, f x*k x)) := by
  have t := e.mono fun x h => tendsto_nhds_of_eventually_eq h
  --> t : ∀ᵐ (x : α), Tendsto (fun x' => F x' x) atTop (𝓝 (f x))
  exact ⟨i.bdd_mul (c := C) (aestronglyMeasurable_of_tendsto_ae _ (fun n => (m n).aestronglyMeasurable) t) (e.mono fun x h => by obtain ⟨n, h⟩ := h.exists; /-> x : α;  h✝ : ∀ᶠ (n : ℕ) in atTop, F n x = f x;  n : ℕ;  h : F n x = f x  ⊢ ‖f x‖ ≤ C -/ exact h ▸ b n x),
    tendsto_integral_of_dominated_convergence _ (fun n => (m n).aestronglyMeasurable.mul i.1) (i.norm.const_mul C) (fun n => .of_forall fun x => by rw [norm_mul]; gcongr; exact b n x) (t.mono fun x h => h.mul_const _)⟩
lemma ae_at {P : Space → Prop} (h : ∀ᵐ x, P x) (i : Fin n) : ∀ᵐ x : Cf n, P (x i) := (Measure.tendsto_eval_ae_ae (μ := fun _ => volume) (i := i)).eventually h
lemma upper {φ I W K a} {mu : ℝ} (ap : Ap φ) (o : OB I W K a) (w : BM W) (ba : ∀ k, BM (a k)) (ja : ∀ k, Integrable (a k))
    (tr : 2*∑ k ∈ range K, ∫ x, φ x^2*(a k x*a k x) < 17*mu)
    (pr : ∀ᵐ x : Cf 17, 17*mu ≤ ∑ i, (φ (x i)^2*(rep i x-W (x i))-G1 φ (x i)/2)) : GE 16 8-GE 17 9 < I := by
  by_contra! l
  --> l : I ≤ GE 16 8 - GE 17 9  ⊢ False
  refine tr.not_ge (le_of_forall_pos_le_add fun e e0 => ?_)
  --> e : ℝ;  e0 : 0 < e  ⊢ 17 * mu ≤ (2 * ∑ k ∈ range K, ∫ (x : Space), φ x ^ 2 * (a k x * a k x)) + e
  obtain ⟨C, F, b, c⟩ := ap
  --> C : ℝ;  F : ℕ → Space → ℝ;  b : ∀ (n : ℕ), Bd C (F n)
  --> c : ∀ᵐ (x : Space), ∀ᶠ (n : ℕ) in atTop, F n =ᶠ[𝓝 x] φ
  obtain ⟨t, t0, ht⟩ := exists_pos_mul_lt (lt_min (half_pos one_pos) (half_pos e0)) (max (17*C^2) (51*C^4))
  --> t : ℝ;  t0 : 0 < t;  ht : max (17 * C ^ 2) (51 * C ^ 4) * t < min (1 / 2) (e / 2)
  simp only [max_mul_of_nonneg _ _ t0.le, lt_min_iff, max_lt_iff] at ht
  --> ht : (17 * C ^ 2 * t < 1 / 2 ∧ 51 * C ^ 4 * t < 1 / 2) ∧ 17 * C ^ 2 * t < e / 2 ∧ 51 * C ^ 4 * t < e / 2
  obtain ⟨f, h, p, N, q⟩ := ge_ap (ne_all 17 9) (mul_pos t0 (half_pos e0))
  --> f : Cf (16 + 1) → ℝ;  h : T f;  p : Pauli 9 f;  N : ∫ (x : Cf (16 + 1)), f x ^ 2 = 1
  --> q : ∫ (x : Cf (16 + 1)), en (GE (16 + 1) 9) f x < t * (e / 2)
  have m1 (n) := (b n).b.1.pow_const 2
  --> m1 : ∀ (n : ℕ), Measurable fun x => F n x ^ 2
  have b1 (n x) : |F n x^2| ≤ C^2 := by simpa using sqb ((b n).2 x).1
  have c1 : ∀ᵐ x, ∀ᶠ n in atTop, F n x^2 = φ x^2 := c.mono fun x h => h.mono fun n h => by rw [h.eq_of_nhds]
  have m2 (n) : Measurable (G1 (F n)) := (ContDiff.sum fun k _ => ((b n).1.d _).pow 2).continuous.measurable
  have b2 (n x) : |G1 (F n) x| ≤ ∑ k : Fin 3, C^2 := (abs_sum_le_sum_abs _ _).trans (sum_le_sum fun k _ => by simpa using sqb (((b n).2 x).2 k))
  have c2 : ∀ᵐ x, ∀ᶠ n in atTop, G1 (F n) x = G1 φ x := c.mono fun x h => h.mono fun n h => by simp only [G1, D, h.fderiv_eq]
  have d1 (i : Fin 17) := dct (F := fun n (x : Cf 17) => F n (x i)^2) (fun n => (m1 n).comp (measurable_pi_apply i)) (fun n x => b1 n _) (ae_at c1 i) (isb (rep_i h i) ((w.at i).im h.sq.i))
  --> d1 : ∀ (i : Fin 17), Integrable (fun x => φ (x i) ^ 2 * (rep i x * f x ^ 2 - W (x i) * f x ^ 2)) volume ∧ Tendsto (fun n => ∫ (x : Cf 17), F n (x i) ^ 2 * (rep i x * f x ^ 2 - W (x i) * f x ^ 2)) atTop (𝓝 (∫ (x : Cf 17), φ (x i) ^ 2 * (rep i x * f x ^ 2 - W (x i) * f x ^ 2)))
  have d2 (i : Fin 17) := dct (F := fun n (x : Cf 17) => G1 (F n) (x i)) (fun n => (m2 n).comp (measurable_pi_apply i)) (fun n x => b2 n _) (ae_at c2 i) h.sq.i
  --> d2 : ∀ (i : Fin 17), Integrable (fun x => G1 φ (x i) * f x ^ 2) volume ∧ Tendsto (fun n => ∫ (x : Cf 17), G1 (F n) (x i) * f x ^ 2) atTop (𝓝 (∫ (x : Cf 17), G1 φ (x i) * f x ^ 2))
  have d3 (k) := dct m1 b1 c1 ((ba k).im (ja k))
  --> d3 : ∀ (k : ℕ), Integrable (fun x => φ x ^ 2 * (a k x * a k x)) volume ∧ Tendsto (fun n => ∫ (x : Space), F n x ^ 2 * (a k x * a k x)) atTop (𝓝 (∫ (x : Space), φ x ^ 2 * (a k x * a k x)))
  have A := ((hi h.sq.i).m (17*mu)).ae (HI.sum univ fun i _ => (hi (d1 i).1).sub ((hi (d2 i).1).m (1/2))) (pr.mono fun x h =>
    (mul_le_mul_of_nonneg_right h (sq_nonneg _)).trans_eq (by rw [sum_mul]; /-> x : Cf 17;  h : 17 * mu ≤ ∑ i, (φ (x i) ^ 2 * (rep i x - W (x i)) - G1 φ (x i) / 2)  ⊢ ∑ i, (φ (x i) ^ 2 * (rep i x - W (x i)) - G1 φ (x i) / 2) * f x ^ 2 = ∑ i, (φ (x i) ^ 2 * (rep i x * f x ^ 2 - W (x i) * f x ^ 2) - 1 / 2 * (G1 φ (x i) * f x ^ 2)) -/ exact sum_congr rfl fun i _ => by ring))
  --> A : 17 * mu * ∫ (x : Cf (16 + 1)), f x ^ 2 ≤ ∑ i, ((∫ (x : Cf 17), φ (x i) ^ 2 * (rep i x * f x ^ 2 - W (x i) * f x ^ 2)) - 1 / 2 * ∫ (x : Cf 17), G1 φ (x i) * f x ^ 2)
  have B := le_of_tendsto' (b := e) ((tendsto_finset_sum univ fun i _ => (d1 i).2.sub ((d2 i).2.const_mul (1/2))).sub ((tendsto_finset_sum (range K) fun k _ => (d3 k).2).const_mul 2)) fun n => by
    --> n : ℕ
    --> ⊢ ∑ c, ((∫ (x : Cf 17), F n (x c) ^ 2 * (rep c x * f x ^ 2 - W (x c) * f x ^ 2)) - 1 / 2 * ∫ (x : Cf 17), G1 (F n) (x c) * f x ^ 2) - 2 * ∑ c ∈ range K, ∫ (x : Space), F n x ^ 2 * (a c x * a c x) ≤ e
    choose v v1 v2 using fun k => pauli h p N ((b n).b.mul (ba k)) ((b n).b.im (ja k))
    --> v : ℕ → Fin (15 + 2) → ℝ
    --> v1 : ∀ (k : ℕ) (i : Fin (15 + 1 + 1)), HI (fun z => (∫ (y : Space), F n y * a k y * f (ins i z y)) ^ 2) (v k i)
    --> v2 : ∀ (k : ℕ), ∑ i, v k i ≤ 2 * ∫ (y : Space), (F n y * a k y) ^ 2
    have x := sum_le_sum (s := univ) fun i _ => remove h p (b n).1 o w l i fun k => v1 k i
    --> x : ∑ i, ∫ (x : Cf (16 + 1)), F n (x i) ^ 2 * (rep i x * f x ^ 2 - W (x i) * f x ^ 2) ≤ ∑ i, ((∫ (x : Cf (16 + 1)), en (GE 17 9) (fun x => F n (x i) * f x) x) + ∑ k ∈ range K, v k i)
    have y := sum_le_sum (s := range K) fun k _ => v2 k
    --> y : ∑ i ∈ range K, ∑ i_1, v i i_1 ≤ ∑ i ∈ range K, 2 * ∫ (y : Space), (F n y * a i y) ^ 2
    have z := le_of_mul_le_mul_left ((ims h p (b n) t0 (by linarith [ht.1.1])).trans (show _ ≤ t*e by rw [N]; linarith [mul_lt_mul_of_pos_left ht.2.2 t0])) t0
    --> z : ∑ i, ((∫ (x : Cf 17), en (GE 17 9) (fun x => F n (x i) * f x) x) - 1 / 2 * ∫ (x : Cf 17), G1 (F n) (x i) * f x ^ 2) ≤ e
    rw [sum_comm] at y
    --> y : ∑ y, ∑ x ∈ range K, v x y ≤ ∑ i ∈ range K, 2 * ∫ (y : Space), (F n y * a i y) ^ 2
    simp only [sum_add_distrib, sum_sub_distrib, ← mul_sum, ← pow_two, mul_pow] at x y z ⊢; linarith
  --> B : ∑ c, ((∫ (x : Cf 17), φ (x c) ^ 2 * (rep c x * f x ^ 2 - W (x c) * f x ^ 2)) - 1 / 2 * ∫ (x : Cf 17), G1 φ (x c) * f x ^ 2) - 2 * ∑ c ∈ range K, ∫ (x : Space), φ x ^ 2 * (a c x * a c x) ≤ e
  rw [N] at A; /-> A : 17 * mu * 1 ≤ … -/ linarith
end EA

end
end
section
open MeasureTheory
noncomputable section
namespace EA
open Finset Filter Topology Numerics
def I1 (f : ℝ → ℝ) := ∫ t in (0:ℝ)..1, f t
@[fun_prop] lemma I1_c {X : Type} [TopologicalSpace X] {f : X → ℝ → ℝ} (h : Continuous fun p : X × ℝ => f p.1 p.2) : Continuous fun x => I1 (f x) :=
  intervalIntegral.continuous_parametric_intervalIntegral_of_continuous' h 0 1
lemma I1_add {f g : ℝ → ℝ} (h : Continuous f) (k : Continuous g) : I1 (fun t => f t+g t) = I1 f+I1 g := intervalIntegral.integral_add (h.intervalIntegrable _ _) (k.intervalIntegrable _ _)
lemma I1_sub {f g : ℝ → ℝ} (h : Continuous f) (k : Continuous g) : I1 (fun t => f t-g t) = I1 f-I1 g := intervalIntegral.integral_sub (h.intervalIntegrable _ _) (k.intervalIntegrable _ _)
lemma I1_m (f : ℝ → ℝ) (c) : I1 (fun t => c*f t) = c*I1 f := by simp [I1]
@[simp] lemma I1_k (c) : I1 (fun _ => c) = c := by simp [I1]
lemma I1_le {f g : ℝ → ℝ} (l : ∀ t, f t ≤ g t) (h : Continuous f := by fun_prop) (k : Continuous g := by fun_prop) : I1 f ≤ I1 g := intervalIntegral.integral_mono zero_le_one (h.intervalIntegrable _ _) (k.intervalIntegrable _ _) l
lemma I1_var {f : ℝ → ℝ} (h : Continuous f) : I1 (fun t => (f t-I1 f)^2) = I1 (fun t => f t^2)-I1 f^2 := by
  have e (t) : (f t-I1 f)^2 = f t^2-(2*I1 f)*f t+I1 f^2 := by ring
  simp (disch := fun_prop) only [e, I1_add, I1_sub, I1_m, I1_k]; ring
lemma I1_j (f : ℝ → ℝ) (h : Continuous f := by fun_prop) : I1 f^2 ≤ I1 fun t => f t^2 := by
  have := I1_le (fun t => sq_nonneg (f t-I1 f))
  rw [I1_var h, I1_k] at this; linarith
lemma I1_f {f g : ℝ → ℝ} (d : ∀ t, HasDerivAt f (g t) t) (k : Continuous g := by fun_prop) : I1 g = f 1-f 0 := intervalIntegral.integral_eq_sub_of_hasDerivAt (fun t _ => d t) (k.intervalIntegrable _ _)
lemma I1_p {f g : ℝ → ℝ} (d : ∀ t, HasDerivAt f (g t) t) (k : Continuous g := by fun_prop) : 9*I1 (fun t => f t^2) ≤ 9*I1 f^2+I1 fun t => g t^2 := by
  have h : Continuous f := continuous_iff_continuousAt.2 fun t => (d t).continuousAt
  have c : Continuous fun t => f t-I1 f := by fun_prop
  obtain ⟨F, dF, a, b⟩ : ∃ F : ℝ → ℝ, (∀ t, HasDerivAt F (f t-I1 f) t) ∧ F 0 = 0 ∧ F 1 = 0 :=
    ⟨_, fun t => (c.integral_hasStrictDerivAt 0 t).hasDerivAt, by simp, (I1_sub h continuous_const).trans (by simp)⟩
  let w (t : ℝ) := 3*Real.tan (3*(t-1/2))
  have dw (t) (m : t ∈ Set.Icc (0:ℝ) 1) : HasDerivAt w (9+w t^2) t := by
    have p : Real.cos (3*(t-1/2)) ≠ 0 := (Real.cos_pos_of_mem_Ioo ⟨by linarith [m.1, Real.pi_gt_three], by linarith [m.2, Real.pi_gt_three]⟩).ne'
    refine (((Real.hasDerivAt_tan p).comp t (((hasDerivAt_id' t).sub_const (1/2)).const_mul 3)).const_mul 3).congr_deriv ?_
    --> ⊢ 3 * (1 / Real.cos (3 * (t - 1 / 2)) ^ 2 * (3 * 1)) = 9 + w t ^ 2
    rw [← Real.inv_one_add_tan_sq p]; simp [w]; /-> ⊢ 3 * ((1 + Real.tan (3 * (t - 2⁻¹)) ^ 2) * 3) = 9 + (3 * Real.tan (3 * (t - 2⁻¹))) ^ 2 -/ ring
  have G (t m) := (((dF t).fun_mul ((d t).sub_const (I1 f))).const_mul 2).fun_add ((dw t m).fun_mul ((dF t).fun_mul (dF t)))
  --> G : ∀ t ∈ Set.Icc 0 1, HasDerivAt (fun i => 2 * (F i * (f i - I1 f)) + w i * (F i * F i)) (2 * ((f t - I1 f) * (f t - I1 f) + F t * g t) + ((9 + w t ^ 2) * (F t * F t) + w t * ((f t - I1 f) * F t + F t * (f t - I1 f)))) t
  have : I1 (fun t => (f t-I1 f)^2-1/9*g t^2) ≤ _ := intervalIntegral.integral_le_sub_of_hasDeriv_right_of_le zero_le_one (fun t m => (G t m).continuousAt.continuousWithinAt) (fun t m => (G t ⟨m.1.le,m.2.le⟩).hasDerivWithinAt) (Continuous.integrableOn_Icc (by fun_prop)) (fun t _ => by nlinarith [sq_nonneg (f t-I1 f+w t*F t), sq_nonneg (3*F t+g t/3)])
  --> this : (I1 fun t => (f t - I1 f) ^ 2 - 1 / 9 * g t ^ 2) ≤ 2 * (F 1 * (f 1 - I1 f)) + w 1 * (F 1 * F 1) - (2 * (F 0 * (f 0 - I1 f)) + w 0 * (F 0 * F 0))
  rw [I1_sub (by fun_prop) (by fun_prop), I1_var h, I1_m, a, b] at this; /-> this : ((I1 fun t => f t ^ 2) - I1 f ^ 2 - 1 / 9 * I1 fun t => g t ^ 2) ≤ 2 * (0 * (f 1 - I1 f)) + w 1 * (0 * 0) - (2 * (0 * (f 0 - I1 f)) + w 0 * (0 * 0)) -/ linarith
lemma I1_d {f g : ℝ → ℝ → ℝ} (d : ∀ t s, HasDerivAt (fun s => f s t) (g s t) s) (s : ℝ) (h : Continuous fun p : ℝ × ℝ => f p.1 p.2 := by fun_prop) (k : Continuous fun p : ℝ × ℝ => g p.1 p.2 := by fun_prop) : HasDerivAt (fun s => I1 (f s)) (I1 (g s)) s := by
  obtain ⟨C, b⟩ := ((isCompact_closedBall s 1).prod (isCompact_uIcc (a := (0:ℝ)) (b := 1))).exists_bound_of_continuousOn k.continuousOn
  --> C : ℝ;  b : ∀ x ∈ Metric.closedBall s 1 ×ˢ Set.uIcc 0 1, ‖g x.1 x.2‖ ≤ C
  have c (s) : Continuous (f s) := h.comp (Continuous.prodMk_right s)
  have e : Continuous (g s) := k.comp (Continuous.prodMk_right s)
  exact (intervalIntegral.hasDerivAt_integral_of_dominated_loc_of_deriv_le (F := f) (F' := g) (bound := fun _ => C) (Metric.closedBall_mem_nhds s one_pos) (.of_forall fun s => (c s).aestronglyMeasurable) ((c s).intervalIntegrable _ _) e.aestronglyMeasurable (.of_forall fun t m x n => b (x,t) ⟨n, Set.uIoc_subset_uIcc m⟩) (by simp) (.of_forall fun t _ x _ => d t x)).2
def pt (s t u : ℝ) : Space := !₂[s,t,u]
@[simp] lemma pt0 (s t u) : pt s t u 0 = s := rfl
@[simp] lemma pt1 (s t u) : pt s t u 1 = t := rfl
@[simp] lemma pt2 (s t u) : pt s t u 2 = u := rfl
@[fun_prop] lemma pt_c {X : Type} [TopologicalSpace X] {f g h : X → ℝ} (a : Continuous f) (b : Continuous g) (c : Continuous h) : Continuous fun x => pt (f x) (g x) (h x) := by unfold pt; fun_prop
def UC : Set Space := {p | ∀ d, 0 < p d ∧ p d < 1}
lemma UC_e : UC = WithLp.ofLp ⁻¹' Set.univ.pi fun _ => Set.Ioo 0 1 := by ext; /-> x✝ : Space  ⊢ x✝ ∈ UC ↔ x✝ ∈ WithLp.ofLp ⁻¹' Set.univ.pi fun x => Set.Ioo 0 1 -/ simp [UC]
lemma UC_o : IsOpen UC := by rw [UC_e]; /-> ⊢ IsOpen (WithLp.ofLp ⁻¹' Set.univ.pi fun x => Set.Ioo 0 1) -/ exact (isOpen_set_pi Set.finite_univ fun _ _ => isOpen_Ioo).preimage (by fun_prop)
lemma UC_v : volume UC = 1 := by
  rw [UC_e, (PiLp.volume_preserving_ofLp _).measure_preimage (MeasurableSet.univ_pi fun _ => measurableSet_Ioo).nullMeasurableSet, Real.volume_pi_Ioo]; /-> ⊢ ∏ i, ENNReal.ofReal (1 - 0) = 1 -/ simp
lemma nsq (p : Space) : ‖p‖^2 = p 0^2+p 1^2+p 2^2 := by simp [EuclideanSpace.norm_sq_eq, Fin.sum_univ_three]
lemma UC_b : UC ⊆ Metric.closedBall 0 2 := fun p h => by
  --> ⊢ p ∈ Metric.closedBall 0 2
  have a (d) : p d^2 ≤ 1 := by nlinarith [h d]
  rw [mem_closedBall_zero_iff]; /-> ⊢ ‖p‖ ≤ 2 -/ nlinarith [nsq p, a 0, a 1, a 2]
def AV (f : Space → ℝ) := ∫ p in UC, f p
section
variable {f g : Space → ℝ}
lemma UC_i (h : Continuous f) : IntegrableOn f UC := (h.continuousOn.integrableOn_compact (isCompact_closedBall _ _)).mono_set UC_b
lemma AV_add (h : Continuous f) (k : Continuous g) : AV (fun t => f t+g t) = AV f+AV g := integral_add (UC_i h) (UC_i k)
lemma AV_sub (h : Continuous f) (k : Continuous g) : AV (fun t => f t-g t) = AV f-AV g := integral_sub (UC_i h) (UC_i k)
lemma AV_m (c) : AV (fun t => c*f t) = c*AV f := integral_const_mul _ _
lemma AV_k (c) : AV (fun _ => c) = c := by simp [AV, Measure.real, UC_v]
lemma AV_le (l : ∀ t ∈ UC, f t ≤ g t) (h : Continuous f := by fun_prop) (k : Continuous g := by fun_prop) : AV f ≤ AV g := setIntegral_mono_on (UC_i h) (UC_i k) UC_o.measurableSet l
lemma AV_e (h : Continuous f) : AV f = I1 fun s => I1 fun t => I1 fun u => f (pt s t u) := by
  let e : Space ≃ᵐ ℝ × ℝ × ℝ := (MeasurableEquiv.toLp 2 _).symm.trans ((MeasurableEquiv.piFinSuccAbove (fun _ => ℝ) 0).trans ((MeasurableEquiv.refl ℝ).prodCongr MeasurableEquiv.finTwoArrow))
  have m : MeasurePreserving e := (((MeasurePreserving.id volume).prod (volume_preserving_finTwoArrow ℝ)).comp (volume_preserving_piFinSuccAbove (fun _ => ℝ) 0)).comp (PiLp.volume_preserving_ofLp _)
  have q (p) : e p = (p 0,p 1,p 2) := rfl
  have r (p : Space) : pt (p 0) (p 1) (p 2) = p := by ext d; /-> d : Fin 3  ⊢ (pt (p.ofLp 0) (p.ofLp 1) (p.ofLp 2)).ofLp d = p.ofLp d -/ fin_cases d <;> rfl
  have a := m.setIntegral_preimage_emb e.measurableEmbedding (fun p => f (pt p.1 p.2.1 p.2.2)) (Set.Ioo 0 1 ×ˢ Set.Ioo 0 1 ×ˢ Set.Ioo 0 1)
  --> a : ∫ (x : Space) in ⇑e ⁻¹' Set.Ioo 0 1 ×ˢ Set.Ioo 0 1 ×ˢ Set.Ioo 0 1, f (pt (e x).1 (e x).2.1 (e x).2.2) ∂volume = ∫ (y : ℝ × ℝ × ℝ) in Set.Ioo 0 1 ×ˢ Set.Ioo 0 1 ×ˢ Set.Ioo 0 1, f (pt y.1 y.2.1 y.2.2) ∂volume
  rw [show e ⁻¹' _ = UC by ext p; simp [q, UC, Fin.forall_fin_succ]] at a
  --> a : ∫ (x : Space) in UC, f (pt (e x).1 (e x).2.1 (e x).2.2) ∂volume = …
  simp only [q, r] at a
  --> a : ∫ (x : Space) in UC, f x ∂volume = …
  simp only [AV, a, I1, intervalIntegral.integral_of_le zero_le_one, integral_Ioc_eq_integral_Ioo]
  --> ⊢ ∫ (y : ℝ × ℝ × ℝ) in Set.Ioo 0 1 ×ˢ Set.Ioo 0 1 ×ˢ Set.Ioo 0 1, f (pt y.1 y.2.1 y.2.2) ∂volume = ∫ (t : ℝ) in Set.Ioo 0 1, ∫ (t_1 : ℝ) in Set.Ioo 0 1, ∫ (t_2 : ℝ) in Set.Ioo 0 1, f (pt t t_1 t_2) ∂volume ∂volume ∂volume
  have b := Metric.isBounded_Ioo (0:ℝ) 1
  --> b : Bornology.IsBounded (Set.Ioo 0 1)
  rw [Measure.volume_eq_prod, setIntegral_prod]
  --> ⊢ ∫ (x : ℝ) in Set.Ioo 0 1, ∫ (y : ℝ × ℝ) in Set.Ioo 0 1 ×ˢ Set.Ioo 0 1, f (pt (x, y).1 (x, y).2.1 (x, y).2.2) = …
  · congr 1; funext s; rw [Measure.volume_eq_prod, setIntegral_prod]
    --> s : ℝ
    --> ⊢ IntegrableOn (fun y => f (pt (s, y).1 (s, y).2.1 (s, y).2.2)) (Set.Ioo 0 1 ×ˢ Set.Ioo 0 1) (volume.prod volume)
    exact (ContinuousOn.integrableOn_compact (b.prod b).isCompact_closure (Continuous.continuousOn (by fun_prop))).mono_set subset_closure
  --> ⊢ IntegrableOn (fun y => f (pt y.1 y.2.1 y.2.2)) (Set.Ioo 0 1 ×ˢ Set.Ioo 0 1 ×ˢ Set.Ioo 0 1) (volume.prod volume)
  · exact (ContinuousOn.integrableOn_compact (b.prod (b.prod b)).isCompact_closure (Continuous.continuousOn (by fun_prop))).mono_set subset_closure
def up (d : Fin 3) (t : ℝ) (p : Space) : Space := p+(t-p d)•ee d
@[simp] lemma up_s (d t p) : up d t p d = t := by simp [up, ee]
@[simp] lemma up0 (x s t u) : up 0 x (pt s t u) = pt x t u := by ext d; /-> d : Fin 3  ⊢ (up 0 x (pt s t u)).ofLp d = (pt x t u).ofLp d -/ fin_cases d <;> simp [up, ee]
@[simp] lemma up1 (x s t u) : up 1 x (pt s t u) = pt s x u := by ext d; /-> d : Fin 3  ⊢ (up 1 x (pt s t u)).ofLp d = (pt s x u).ofLp d -/ fin_cases d <;> simp [up, ee]
@[simp] lemma up2 (x s t u) : up 2 x (pt s t u) = pt s t x := by ext d; /-> d : Fin 3  ⊢ (up 2 x (pt s t u)).ofLp d = (pt s t x).ofLp d -/ fin_cases d <;> simp [up, ee]
@[fun_prop] lemma up_c (d t) : Continuous (up d t) := by unfold up; /-> ⊢ Continuous fun p => p + (t - p.ofLp d) • ee d -/ fun_prop
def PD (d : Fin 3) (f g : Space → ℝ) := ∀ p t, HasDerivAt (fun t => f (up d t p)) (g (up d t p)) t
lemma PD.a (h : PD 0 f g) (t u s) : HasDerivAt (fun s => f (pt s t u)) (g (pt s t u)) s := by simpa using h (pt s t u) s
lemma PD.b (h : PD 1 f g) (s u t) : HasDerivAt (fun t => f (pt s t u)) (g (pt s t u)) t := by simpa using h (pt s t u) t
lemma PD.c (h : PD 2 f g) (s t u) : HasDerivAt (fun u => f (pt s t u)) (g (pt s t u)) u := by simpa using h (pt s t u) u
lemma f3 (d : Fin 3) : d = 0 ∨ d = 1 ∨ d = 2 := by omega
lemma PD.ftc {d} (p : PD d f g) (h : Continuous f) (k : Continuous g) : AV g = AV (fun p => f (up d 1 p))-AV (fun p => f (up d 0 p)) := by
  simp (disch := fun_prop) only [AV_e]
  --> ⊢ (I1 fun s => I1 fun t => I1 fun u => g (pt s t u)) = (I1 fun s => I1 fun t => I1 fun u => f (up d 1 (pt s t u))) - I1 fun s => I1 fun t => I1 fun u => f (up d 0 (pt s t u))
  rcases f3 d with rfl|rfl|rfl <;> simp only [up0, up1, up2, I1_k]
  --> p : PD 0 f g  ⊢ … = (I1 fun t => I1 fun u => f (pt 1 t u)) - I1 fun t => I1 fun u => f (pt 0 t u)
  · have a (t s) := I1_d (p.a t) s
    --> a : ∀ (t s : ℝ), HasDerivAt (fun s => I1 fun t_1 => f (pt s t t_1)) (I1 fun t_1 => g (pt s t t_1)) s
    have b (s) := I1_d a s
    --> b : ∀ (s : ℝ), HasDerivAt (fun s => I1 fun t => I1 fun t_1 => f (pt s t t_1)) (I1 fun t => I1 fun t_1 => g (pt s t t_1)) s
    exact I1_f b
  --> p : PD 1 f g  ⊢ … = (I1 fun s => I1 fun u => f (pt s 1 u)) - I1 fun s => I1 fun u => f (pt s 0 u)
  · have a (s t) := I1_d (p.b s) t
    --> a : ∀ (s t : ℝ), HasDerivAt (fun s_1 => I1 fun t => f (pt s s_1 t)) (I1 fun t_1 => g (pt s t t_1)) t
    have b (s) := I1_f (a s)
    --> b : ∀ (s : ℝ), (I1 fun t => I1 fun t_1 => g (pt s t t_1)) = (I1 fun t => f (pt s 1 t)) - I1 fun t => f (pt s 0 t)
    simp (disch := fun_prop) only [b, I1_sub]
  --> p : PD 2 f g  ⊢ … = (I1 fun s => I1 fun t => f (pt s t 1)) - I1 fun s => I1 fun t => f (pt s t 0)
  · have b (s t) := I1_f (p.c s t)
    --> b : ∀ (s t : ℝ), (I1 fun t_1 => g (pt s t t_1)) = f (pt s t 1) - f (pt s t 0)
    simp (disch := fun_prop) only [b, I1_sub]
def rt (a b m : ℝ) := (b-a)^2+3*(a+b-2*m)^2
lemma PD.rt {d} (p : PD d f g) (h : Continuous f) (k : Continuous g) : rt (AV fun p => f (up d 0 p)) (AV fun p => f (up d 1 p)) (AV f) ≤ AV fun p => g p^2 := by
  have z (a b : ℝ) : 2*(a+b)*AV (fun p => f (up d 1 p))-2*a*AV (fun p => f (up d 0 p))-(a^2+a*b+b^2/3) ≤ AV (fun p => g p^2)+2*b*AV f := by
    have q : PD d (fun x => 2*(a+b*x d)*f x-(a^2*x d+a*b*x d^2+b^2/3*x d^3)) (fun x => g x^2+2*b*f x-(g x-a-b*x d)^2) := fun x t => by
      --> x : Space;  t : ℝ
      --> ⊢ HasDerivAt (fun t => (fun x => 2 * (a + b * x.ofLp d) * f x - (a ^ 2 * x.ofLp d + a * b * x.ofLp d ^ 2 + b ^ 2 / 3 * x.ofLp d ^ 3)) (up d t x)) ((fun x => g x ^ 2 + 2 * b * f x - (g x - a - b * x.ofLp d) ^ 2) (up d t x)) t
      simp only [up_s]
      --> ⊢ HasDerivAt (fun t => 2 * (a + b * t) * f (up d t x) - (a ^ 2 * t + a * b * t ^ 2 + b ^ 2 / 3 * t ^ 3)) (g (up d t x) ^ 2 + 2 * b * f (up d t x) - (g (up d t x) - a - b * t) ^ 2) t
      have i := hasDerivAt_id' t
      --> i : HasDerivAt (fun x => x) 1 t
      refine (((((i.const_mul b).const_add a).const_mul 2).fun_mul (p x t)).fun_sub (((i.const_mul _).fun_add ((hasDerivAt_pow 2 t).const_mul _)).fun_add ((hasDerivAt_pow 3 t).const_mul _))).congr_deriv ?_
      --> ⊢ 2 * (b * 1) * f (up d t x) + 2 * (a + b * t) * g (up d t x) - (a ^ 2 * 1 + a * b * (↑2 * t ^ (2 - 1)) + b ^ 2 / 3 * (↑3 * t ^ (3 - 1))) = … - (g (up d t x) - a - b * t) ^ 2
      norm_num; /-> ⊢ 2 * b * f (up d t x) + 2 * (a + b * t) * g (up d t x) - (a ^ 2 + a * b * (2 * t) + b ^ 2 / 3 * (3 * t ^ 2)) = … -/ ring
    have l := AV_le (fun x _ => sub_le_self (g x^2+2*b*f x) (sq_nonneg (g x-a-b*x d)))
    --> l : (AV fun x => g x ^ 2 + 2 * b * f x - (g x - a - b * x.ofLp d) ^ 2) ≤ AV fun x => g x ^ 2 + 2 * b * f x
    rw [q.ftc (by fun_prop) (by fun_prop)] at l
    --> l : ((AV fun p => 2 * (a + b * (up d 1 p).ofLp d) * f (up d 1 p) - (a ^ 2 * (up d 1 p).ofLp d + a * b * (up d 1 p).ofLp d ^ 2 + b ^ 2 / 3 * (up d 1 p).ofLp d ^ 3)) - AV fun p => 2 * (a + b * (up d 0 p).ofLp d) * f (up d 0 p) - (a ^ 2 * (up d 0 p).ofLp d + a * b * (up d 0 p).ofLp d ^ 2 + b ^ 2 / 3 * (up d 0 p).ofLp d ^ 3)) ≤ AV fun x => g x ^ 2 + 2 * b * f x
    simp (disch := fun_prop) only [up_s, AV_sub, AV_add, AV_m, AV_k] at l; /-> l : (2 * (a + b * 1) * AV fun t => f (up d 1 t)) - (a ^ 2 * 1 + a * b * 1 ^ 2 + b ^ 2 / 3 * 1 ^ 3) - ((2 * (a + b * 0) * AV fun t => f (up d 0 t)) - (a ^ 2 * 0 + a * b * 0 ^ 2 + b ^ 2 / 3 * 0 ^ 3)) ≤ (AV fun t => g t ^ 2) + 2 * b * AV f -/ linarith
  unfold EA.rt
  --> ⊢ ((AV fun p => f (up d 1 p)) - AV fun p => f (up d 0 p)) ^ 2 + 3 * (((AV fun p => f (up d 0 p)) + AV fun p => f (up d 1 p)) - 2 * AV f) ^ 2 ≤ AV fun p => g p ^ 2
  generalize AV (fun p => f (up d 1 p)) = b at *
  --> b : ℝ
  --> z : ∀ (a b_1 : ℝ), (2 * (a + b_1) * b - 2 * a * AV fun p => f (up d 0 p)) - (a ^ 2 + a * b_1 + b_1 ^ 2 / 3) ≤ (AV fun p => g p ^ 2) + 2 * b_1 * AV f
  --> ⊢ (b - AV fun p => f (up d 0 p)) ^ 2 + 3 * ((AV fun p => f (up d 0 p)) + b - 2 * AV f) ^ 2 ≤ AV fun p => g p ^ 2
  generalize AV (fun p => f (up d 0 p)) = a at *
  --> a : ℝ
  --> z : ∀ (a_1 b_1 : ℝ), 2 * (a_1 + b_1) * b - 2 * a_1 * a - (a_1 ^ 2 + a_1 * b_1 + b_1 ^ 2 / 3) ≤ …
  --> ⊢ (b - a) ^ 2 + 3 * (a + b - 2 * AV f) ^ 2 ≤ AV fun p => g p ^ 2
  linarith [z (b-a-3*(a+b-2*AV f)) (6*(a+b-2*AV f))]
lemma poin {a b c : Space → ℝ} (p : PD 0 f a) (q : PD 1 f b) (r : PD 2 f c) (h : Continuous f) (ha : Continuous a) (hb : Continuous b) (hc : Continuous c) : 9*AV (fun x => f x^2) ≤ 9*AV f^2+AV (fun x => a x^2)+AV (fun x => b x^2)+AV (fun x => c x^2) := by
  have a1 (t s) := I1_d (p.a t) s
  --> a1 : ∀ (t s : ℝ), HasDerivAt (fun s => I1 fun t_1 => f (pt s t t_1)) (I1 fun t_1 => a (pt s t t_1)) s
  have a2 (s) := I1_d a1 s
  --> a2 : ∀ (s : ℝ), HasDerivAt (fun s => I1 fun t => I1 fun t_1 => f (pt s t t_1)) (I1 fun t => I1 fun t_1 => a (pt s t t_1)) s
  have a3 := I1_p a2
  --> a3 : (9 * I1 fun t => (I1 fun t_1 => I1 fun t_2 => f (pt t t_1 t_2)) ^ 2) ≤ 9 * (I1 fun s => I1 fun t => I1 fun t_1 => f (pt s t t_1)) ^ 2 + I1 fun t => (I1 fun t_1 => I1 fun t_2 => a (pt t t_1 t_2)) ^ 2
  have j {a : Space → ℝ} (ha : Continuous a) (s) := I1_le fun t => I1_j fun u => a (pt s t u)
  --> j : ∀ {a : Space → ℝ}, Continuous a → ∀ (s : ℝ), (I1 fun t => (I1 fun u => a (pt s t u)) ^ 2) ≤ I1 fun t => I1 fun t_1 => a (pt s t t_1) ^ 2
  have a4 := I1_le fun s => (I1_j fun t => I1 fun u => a (pt s t u)).trans (j ha s)
  --> a4 : (I1 fun s => (I1 fun t => I1 fun u => a (pt s t u)) ^ 2) ≤ I1 fun s => I1 fun t => I1 fun t_1 => a (pt s t t_1) ^ 2
  have b1 (s t) := I1_d (q.b s) t
  --> b1 : ∀ (s t : ℝ), HasDerivAt (fun s_1 => I1 fun t => f (pt s s_1 t)) (I1 fun t_1 => b (pt s t t_1)) t
  have b2 := I1_le fun s => I1_p (b1 s)
  --> b2 : (I1 fun s => 9 * I1 fun t => (I1 fun t_1 => f (pt s t t_1)) ^ 2) ≤ I1 fun s => 9 * (I1 fun s_1 => I1 fun t => f (pt s s_1 t)) ^ 2 + I1 fun t => (I1 fun t_1 => b (pt s t t_1)) ^ 2
  have b3 := I1_le (j hb)
  --> b3 : (I1 fun t => I1 fun t_1 => (I1 fun u => b (pt t t_1 u)) ^ 2) ≤ I1 fun t => I1 fun t_1 => I1 fun t_2 => b (pt t t_1 t_2) ^ 2
  have c1 (s) := I1_le fun t => I1_p (r.c s t)
  --> c1 : ∀ (s : ℝ), (I1 fun t => 9 * I1 fun t_1 => f (pt s t t_1) ^ 2) ≤ I1 fun t => 9 * (I1 fun u => f (pt s t u)) ^ 2 + I1 fun t_1 => c (pt s t t_1) ^ 2
  have c2 := I1_le c1
  --> c2 : (I1 fun t => I1 fun t_1 => 9 * I1 fun t_2 => f (pt t t_1 t_2) ^ 2) ≤ I1 fun t => I1 fun t_1 => 9 * (I1 fun u => f (pt t t_1 u)) ^ 2 + I1 fun t_2 => c (pt t t_1 t_2) ^ 2
  simp (disch := fun_prop) only [I1_add, I1_m, AV_e] at b2 c2 ⊢
  --> b2 : (9 * I1 fun t => I1 fun t_1 => (I1 fun t_2 => f (pt t t_1 t_2)) ^ 2) ≤ (9 * I1 fun t => (I1 fun s => I1 fun t_1 => f (pt t s t_1)) ^ 2) + I1 fun t => I1 fun t_1 => (I1 fun t_2 => b (pt t t_1 t_2)) ^ 2
  --> c2 : (9 * I1 fun t => I1 fun t_1 => I1 fun t_2 => f (pt t t_1 t_2) ^ 2) ≤ (9 * I1 fun t => I1 fun t_1 => (I1 fun u => f (pt t t_1 u)) ^ 2) + I1 fun t => I1 fun t_1 => I1 fun t_2 => c (pt t t_1 t_2) ^ 2
  --> ⊢ (9 * I1 fun s => I1 fun t => I1 fun u => f (pt s t u) ^ 2) ≤ ((9 * (I1 fun s => I1 fun t => I1 fun u => f (pt s t u)) ^ 2 + I1 fun s => I1 fun t => I1 fun u => a (pt s t u) ^ 2) + I1 fun s => I1 fun t => I1 fun u => b (pt s t u) ^ 2) + I1 fun s => I1 fun t => I1 fun u => c (pt s t u) ^ 2
  linarith
def av (a h : ℝ) (f : ℝ → ℝ) := I1 fun t => f (a+h*t)
@[fun_prop] lemma av_c {X : Type} [TopologicalSpace X] {f : X → ℝ → ℝ} (a b) (h : Continuous fun p : X × ℝ => f p.1 p.2) : Continuous fun x => av a b (f x) :=
  I1_c (h.comp (f := fun p : X × ℝ => (p.1,a+b*p.2)) (by fun_prop))
lemma av_s (a) {h s : ℝ} (e : s = h ∨ 2*s = h) (f : ℝ → ℝ) (c : Continuous f) : av a h f = 1/2*(av a s f+av (a+(h-s)) s f) := by
  by_cases z : s = h
  --> z : s = h
  · simp [z]; /-> ⊢ av a h f = 2⁻¹ * (av a h f + av a h f) -/ ring
  --> z : ¬s = h
  obtain rfl := e.resolve_left z
  --> e : s = 2 * s ∨ 2 * s = 2 * s;  z : ¬s = 2 * s
  --> ⊢ av a (2 * s) f = 1 / 2 * (av a s f + av (a + (2 * s - s)) s f)
  have n : s ≠ 0 := by grind
  simp only [av, I1, intervalIntegral.integral_comp_add_mul _ n, intervalIntegral.integral_comp_add_mul _ (mul_ne_zero two_ne_zero n), smul_eq_mul]
  --> ⊢ (2 * s)⁻¹ * ∫ (x : ℝ) in a + 2 * s * 0..a + 2 * s * 1, f x = 1 / 2 * ((s⁻¹ * ∫ (x : ℝ) in a + s * 0..a + s * 1, f x) + s⁻¹ * ∫ (x : ℝ) in a + (2 * s - s) + s * 0..a + (2 * s - s) + s * 1, f x)
  rw [← intervalIntegral.integral_add_adjacent_intervals (b := a+s) (c.intervalIntegrable _ _) (c.intervalIntegrable _ _)]; /-> ⊢ (2 * s)⁻¹ * ((∫ (x : ℝ) in a + 2 * s * 0..a + s, f x) + ∫ (x : ℝ) in a + s..a + 2 * s * 1, f x) = … -/ ring_nf
def BA (f : Space → ℝ) (a h : Fin 3 → ℝ) := AV fun p => f (pt (a 0+h 0*p 0) (a 1+h 1*p 1) (a 2+h 2*p 2))
lemma s8 (f : ℕ → ℝ) : ∑ k ∈ range 8, f k = f 0+f 1+f 2+f 3+f 4+f 5+f 6+f 7 := by simp [sum_range_succ]
lemma BA_s (c : Continuous f) (a h s : Fin 3 → ℝ) (e : ∀ d, s d = h d ∨ 2*s d = h d) : BA f a h = (∑ k ∈ range 8, BA f (fun d => a d+(h d-s d)*bit k d) s)/8 := by
  have q (a h) : BA f a h = av (a 0) (h 0) fun x => av (a 1) (h 1) fun y => av (a 2) (h 2) fun z => f (pt x y z) := AV_e (by fun_prop)
  have ad (a h) {f g : ℝ → ℝ} (_ : Continuous f) (_ : Continuous g) : av a h (fun x => f x+g x) = av a h f+av a h g := I1_add (by fun_prop) (by fun_prop)
  have m (a h c) (f : ℝ → ℝ) : av a h (fun x => c*f x) = c*av a h f := I1_m _ _
  simp only [q]
  --> ⊢ (av (a 0) (h 0) fun x => av (a 1) (h 1) fun y => av (a 2) (h 2) fun z => f (pt x y z)) = (∑ x ∈ range 8, av (a 0 + (h 0 - s 0) * ↑(bit x ↑0)) (s 0) fun x_1 => av (a 1 + (h 1 - s 1) * ↑(bit x ↑1)) (s 1) fun y => av (a 2 + (h 2 - s 2) * ↑(bit x ↑2)) (s 2) fun z => f (pt x_1 y z)) / 8
  simp (disch := fun_prop) only [av_s _ (e 2), m, ad]
  --> ⊢ 1 / 2 * ((av (a 0) (h 0) fun x => av (a 1) (h 1) fun x_1 => av (a 2) (s 2) fun z => f (pt x x_1 z)) + av (a 0) (h 0) fun x => av (a 1) (h 1) fun x_1 => av (a 2 + (h 2 - s 2)) (s 2) fun z => f (pt x x_1 z)) = …
  simp (disch := fun_prop) only [av_s _ (e 1), m, ad]
  --> ⊢ 1 / 2 * (1 / 2 * ((av (a 0) (h 0) fun x => av (a 1) (s 1) …) + av (a 0) (h 0) fun x => av (a 1 + (h 1 - s 1)) (s 1) fun x_1 => av (a 2) (s 2) fun z => f (pt x x_1 z)) + 1 / 2 * ((av (a 0) (h 0) fun x => av (a 1) (s 1) …) + av (a 0) (h 0) fun x => av (a 1 + (h 1 - s 1)) (s 1) fun x_1 => av (a 2 + (h 2 - s 2)) (s 2) fun z => f (pt x x_1 z))) = …
  simp (disch := fun_prop) only [av_s _ (e 0)]
  simp [s8, bit]; ring
def cor (k : ℕ) := pt (bit k 0) (bit k 1) (bit k 2)
@[simp] lemma cor_a (k d) : cor k d = bit k d := by fin_cases d <;> rfl
lemma BA_e {a h : Fin 3 → ℝ} (m : Space → Space) (e : ∀ p d, m p d = a d+h d*p d) : AV (fun p => f (m p)) = BA f a h := by
  unfold BA; congr 1; funext p; congr 1; ext d; rw [e]; /-> p : Space;  d : Fin 3  ⊢ a d + h d * p.ofLp d = (pt (a 0 + h 0 * p.ofLp 0) (a 1 + h 1 * p.ofLp 1) (a 2 + h 2 * p.ofLp 2)).ofLp d -/ fin_cases d <;> rfl
lemma AV_s (c : Continuous f) : AV f = (∑ k ∈ range 8, AV fun p => f ((1/2:ℝ)•(cor k+p)))/8 := by
  refine (BA_e (a := 0) (h := 1) id (by simp)).trans ?_
  --> ⊢ BA f 0 1 = (∑ k ∈ range 8, AV fun p => f ((1 / 2) • (cor k + p))) / 8
  rw [BA_s c _ _ (fun _ => 1/2) (by simp)]; congr 1; refine sum_congr rfl fun k _ => (BA_e _ fun p d => ?_).symm
  --> k : ℕ;  x✝ : k ∈ range 8;  p : Space;  d : Fin 3
  --> ⊢ ((1 / 2) • (cor k + p)).ofLp d = 0 d + (1 d - 1 / 2) * ↑(bit k ↑d) + 1 / 2 * p.ofLp d
  simp only [PiLp.smul_apply, PiLp.add_apply, cor_a, smul_eq_mul, Pi.zero_apply, Pi.one_apply]; /-> ⊢ 1 / 2 * (↑(bit k ↑d) + p.ofLp d) = 0 + (1 - 1 / 2) * ↑(bit k ↑d) + 1 / 2 * p.ofLp d -/ ring
def Cl (U : Space → ℝ) (H : ℝ) := ∀ u : Space → ℝ, Continuous u → ∀ s : ℝ, -s^2*H ≤ AV fun p => U p*u p^2-2*s*u p
lemma Cl_s (c : Continuous f) {v : ℕ → ℝ} (h : ∀ k < 8, Cl (fun p => f ((1/2:ℝ)•(cor k+p))) (v k)) : Cl f ((∑ k ∈ range 8, v k)/8) := fun u cu s => by
  --> ⊢ -s ^ 2 * ((∑ k ∈ range 8, v k) / 8) ≤ AV fun p => f p * u p ^ 2 - 2 * s * u p
  rw [AV_s (by fun_prop), ← mul_div_assoc, mul_sum]; gcongr 2 with k m
  --> k : ℕ;  m : k ∈ range 8
  --> ⊢ -s ^ 2 * v k ≤ AV fun p => f ((1 / 2) • (cor k + p)) * u ((1 / 2) • (cor k + p)) ^ 2 - 2 * s * u ((1 / 2) • (cor k + p))
  exact h k (mem_range.1 m) (fun p => u ((1/2:ℝ)•(cor k+p))) (by fun_prop) s
lemma cellq {u U : Space → ℝ} (s : Sm u) (c : Continuous U) (o : Space) {h l H : ℝ} (cl : Cl (fun p => U p+l) H) (hp : 0 < h) (lp : 0 ≤ l) (Hp : 0 < H) (kp : 0 ≤ (0.499-l*h^2/9)*h) :
  (0.499-l*h^2/9)*h*∑ d, rt (AV fun p => u (o+h•up d 0 p)) (AV fun p => u (o+h•up d 1 p)) (AV fun p => u (o+h•p))+h^3*(1/H-l)*(AV fun p => u (o+h•p))^2 ≤ h^3*AV fun p => 0.499*G1 u (o+h•p)+U p*u (o+h•p)^2 := by
  have cu := s.continuous
  --> cu : Continuous u
  have cd (d) := (s.d (ee d)).continuous
  --> cd : ∀ (d : Fin 3), Continuous (D (ee d) u)
  have p (d) : PD d (fun p => u (o+h•p)) (fun p => h*D (ee d) u (o+h•p)) := fun p t => by
    --> d : Fin 3;  p : Space;  t : ℝ
    --> ⊢ HasDerivAt (fun t => (fun p => u (o + h • p)) (up d t p)) ((fun p => h * D (ee d) u (o + h • p)) (up d t p)) t
    have a : HasDerivAt (fun t => o+h•up d t p) _ t := (((((hasDerivAt_id' t).sub_const (p d)).smul_const (ee d)).const_add p).const_smul h).const_add o
    --> a : HasDerivAt (fun t => o + h • up d t p) (h • 1 • ee d) t
    exact ((s.df _).hasFDerivAt.comp_hasDerivAt t a).congr_deriv (by simp [D])
  have a := poin (p 0) (p 1) (p 2) (by fun_prop) (by fun_prop) (by fun_prop) (by fun_prop)
  --> a : (9 * AV fun x => u (o + h • x) ^ 2) ≤ ((9 * (AV fun p => u (o + h • p)) ^ 2 + AV fun x => (h * D (ee 0) u (o + h • x)) ^ 2) + AV fun x => (h * D (ee 1) u (o + h • x)) ^ 2) + AV fun x => (h * D (ee 2) u (o + h • x)) ^ 2
  have b := sum_le_sum (s := univ) fun d _ => (p d).rt (by fun_prop) (by fun_prop)
  --> b : ∑ i, rt (AV fun p => u (o + h • up i 0 p)) (AV fun p => u (o + h • up i 1 p)) (AV fun p => u (o + h • p)) ≤ ∑ i, AV fun p => (h * D (ee i) u (o + h • p)) ^ 2
  have e := cl (fun p => u (o+h•p)) (by fun_prop) ((AV fun p => u (o+h•p))/H)
  --> e : -((AV fun p => u (o + h • p)) / H) ^ 2 * H ≤ AV fun p => (fun p => U p + l) p * u (o + h • p) ^ 2 - 2 * ((AV fun p => u (o + h • p)) / H) * u (o + h • p)
  have z (m : ℝ) : -(m/H)^2*H = -m^2/H := by field_simp
  simp (disch := fun_prop) only [z, add_mul, AV_sub, AV_add, AV_m] at e
  --> e : -(AV fun p => u (o + h • p)) ^ 2 / H ≤ ((AV fun t => U t * u (o + h • t) ^ 2) + l * AV fun t => u (o + h • t) ^ 2) - … * AV fun p => u (o + h • p)
  simp (disch := fun_prop) only [G1, Fin.sum_univ_three, mul_pow, AV_add, AV_m] at a b ⊢
  --> a : (9 * AV fun x => u (o + h • x) ^ 2) ≤ ((9 * (AV fun p => u (o + h • p)) ^ 2 + h ^ 2 * AV fun t => D (ee 0) u (o + h • t) ^ 2) + h ^ 2 * AV fun t => D (ee 1) u (o + h • t) ^ 2) + h ^ 2 * AV fun t => D (ee 2) u (o + h • t) ^ 2
  --> ⊢ (long)
  simp only [div_eq_mul_inv _ H] at e ⊢; generalize H⁻¹ = w at *; /-> w : ℝ;  e : -(AV fun p => u (o + h • p)) ^ 2 * w ≤ … - 2 * ((AV fun p => u (o + h • p)) * w) * AV fun p => u (o + h • p)  ⊢ (long) -/ linarith [mul_le_mul_of_nonneg_left b kp, mul_le_mul_of_nonneg_left e (pow_pos hp 3).le, mul_le_mul_of_nonneg_left a (by positivity : 0 ≤ l*h^3)]
end
end EA

end
end
section
open MeasureTheory
noncomputable section
namespace EA
open Finset Filter Topology Numerics
def LI (v : ℕ → ℝ) (p : Space) := lerp (p 2) (lerp (p 1) (lerp (p 0) (v 0) (v 1)) (lerp (p 0) (v 2) (v 3))) (lerp (p 1) (lerp (p 0) (v 4) (v 5)) (lerp (p 0) (v 6) (v 7)))
@[fun_prop] lemma LI_c (v) : Continuous (LI v) := by unfold LI lerp; /-> ⊢ Continuous fun p => v 0 + p.ofLp 0 * (v 1 - v 0) + p.ofLp 1 * (v 2 + p.ofLp 0 * (v 3 - v 2) - (v 0 + p.ofLp 0 * (v 1 - v 0))) + p.ofLp 2 * (v 4 + p.ofLp 0 * (v 5 - v 4) + p.ofLp 1 * (v 6 + p.ofLp 0 * (v 7 - v 6) - (v 4 + p.ofLp 0 * (v 5 - v 4))) - (v 0 + p.ofLp 0 * (v 1 - v 0) + p.ofLp 1 * (v 2 + p.ofLp 0 * (v 3 - v 2) - (v 0 + p.ofLp 0 * (v 1 - v 0))))) -/ fun_prop
section
variable {v w : ℕ → ℝ} {p : Space}
lemma LI_add : LI (fun k => v k+w k) p = LI v p+LI w p := by unfold LI lerp; ring
lemma LI_sub : LI (fun k => v k-w k) p = LI v p-LI w p := by unfold LI lerp; ring
lemma LI_m (c) : LI (fun k => c*v k) p = c*LI v p := by unfold LI lerp; ring
lemma LI_r (c) : LI (fun k => v k*c) p = LI v p*c := by unfold LI lerp; ring
lemma LI_d (c) : LI (fun k => v k/c) p = LI v p/c := LI_r _
lemma LI_k (c) : LI (fun _ => c) p = c := by simp [LI, lerp]
lemma LI_sum {ι} (s : Finset ι) (v : ι → ℕ → ℝ) : LI (fun k => ∑ i ∈ s, v i k) p = ∑ i ∈ s, LI (v i) p := by
  induction s using Finset.cons_induction <;> simp only [sum_empty, sum_cons, LI_k, LI_add, *]
lemma LI_le (u : p ∈ UC) (h : ∀ k < 8, v k ≤ w k) : LI v p ≤ LI w p := by
  have l (d) {a b c e} (h : a ≤ c) (k : b ≤ e) : lerp (p d) a b ≤ lerp (p d) c e := by unfold lerp; /-> ⊢ a + p.ofLp d * (b - a) ≤ c + p.ofLp d * (e - c) -/ nlinarith [u d]
  unfold LI; /-> ⊢ lerp (p.ofLp 2) (lerp (p.ofLp 1) (lerp (p.ofLp 0) (v 0) (v 1)) (lerp (p.ofLp 0) (v 2) (v 3))) (lerp (p.ofLp 1) (lerp (p.ofLp 0) (v 4) (v 5)) (lerp (p.ofLp 0) (v 6) (v 7))) ≤ lerp (p.ofLp 2) (lerp (p.ofLp 1) (lerp (p.ofLp 0) (w 0) (w 1)) (lerp (p.ofLp 0) (w 2) (w 3))) (lerp (p.ofLp 1) (lerp (p.ofLp 0) (w 4) (w 5)) (lerp (p.ofLp 0) (w 6) (w 7))) -/ apply l <;> apply l <;> apply l <;> exact h _ (by norm_num)
lemma LI_ge (u : p ∈ UC) {c} (h : ∀ k < 8, c ≤ w k) : c ≤ LI w p := by simpa only [LI_k] using LI_le u h
lemma LI_re (o : Space) (e : ℝ) : LI v (o+e•p) = LI (fun k => LI v (o+e•cor k)) p := by
  simp [LI, bit, lerp]; ring
lemma LI_av : AV (LI v) = (∑ k ∈ range 8, v k)/8 := by
  have l (a b) : I1 (fun t => lerp t a b) = 1/2*(a+b) := by
    unfold lerp; rw [I1_add (by fun_prop) (by fun_prop)]; simp [I1]; /-> ⊢ a + 2⁻¹ * (b - a) = 2⁻¹ * (a + b) -/ ring
  rw [AV_e (LI_c v), s8]; simp (disch := (unfold lerp; fun_prop)) only [LI, pt0, pt1, pt2, l, I1_m, I1_add]; /-> ⊢ 1 / 2 * (1 / 2 * (1 / 2 * (v 0 + v 1) + 1 / 2 * (v 2 + v 3)) + 1 / 2 * (1 / 2 * (v 4 + v 5) + 1 / 2 * (v 6 + v 7))) = (v 0 + v 1 + v 2 + v 3 + v 4 + v 5 + v 6 + v 7) / 8 -/ ring
lemma Cl_l {U : Space → ℝ} (c : Continuous U) (z : ∀ k < 8, 0 < v k) (h : ∀ p ∈ UC, LI v p ≤ U p) : Cl U ((∑ k ∈ range 8, 1/v k)/8) := fun u cu s => by
  --> ⊢ -s ^ 2 * ((∑ k ∈ range 8, 1 / v k) / 8) ≤ AV fun p => U p * u p ^ 2 - 2 * s * u p
  rw [← LI_av, ← AV_m]; refine AV_le fun p m => ?_
  --> p : Space;  m : p ∈ UC  ⊢ -s ^ 2 * LI (fun k => 1 / v k) p ≤ U p * u p ^ 2 - 2 * s * u p
  have := LI_le m (v := fun k => -s^2*(1/v k)) (w := fun k => v k*u p^2-2*s*u p) fun k l => by
    --> k : ℕ;  l : k < 8  ⊢ -s ^ 2 * (1 / v k) ≤ v k * u p ^ 2 - 2 * s * u p
    rw [mul_one_div, div_le_iff₀ (z k l)]; /-> ⊢ -s ^ 2 ≤ (v k * u p ^ 2 - 2 * s * u p) * v k -/ nlinarith [sq_nonneg (v k*u p-s)]
  --> this : LI (fun k => -s ^ 2 * (1 / v k)) p ≤ LI (fun k => v k * u p ^ 2 - 2 * s * u p) p
  rw [LI_m, LI_sub, LI_r, LI_k] at this; /-> this : -s ^ 2 * LI (fun k => 1 / v k) p ≤ LI v p * u p ^ 2 - 2 * s * u p -/ nlinarith [h p m, sq_nonneg (u p)]
lemma LI_cov (u : p ∈ UC) {a b c d : ℝ} (cp : 0 < c) (h : ∀ k < 8, a ≤ v k/w k ∧ v k/w k ≤ b) (g : ∀ k < 8, c ≤ w k ∧ w k ≤ d) : LI (fun k => v k/w k) p-(b-a)*(d-c)/4/c ≤ LI v p/LI w p := by
  have e (k l) : v k/w k*w k = v k := div_mul_cancel₀ _ (cp.trans_le (g k l).1).ne'
  have a1 := LI_ge u fun k l => (h k l).1
  --> a1 : a ≤ LI (fun k => v k / w k) p
  have a2 := LI_le u fun k l => (h k l).2
  --> a2 : LI (fun k => v k / w k) p ≤ LI (fun k => b) p
  have a3 := LI_ge u fun k l => (g k l).1
  --> a3 : c ≤ LI w p
  have a4 := LI_le u fun k l => (g k l).2
  --> a4 : LI w p ≤ LI (fun k => d) p
  have a5 := LI_le u (v := fun k => c*(v k/w k)+a*w k-a*c) (w := v) fun k l => by nlinarith only [e k l, (h k l).1, (g k l).1]
  --> a5 : LI (fun k => c * (v k / w k) + a * w k - a * c) p ≤ LI v p
  have a6 := LI_le u (v := fun k => d*(v k/w k)+b*w k-b*d) (w := v) fun k l => by nlinarith only [e k l, (h k l).2, (g k l).2]
  --> a6 : LI (fun k => d * (v k / w k) + b * w k - b * d) p ≤ LI v p
  simp only [LI_k, LI_sub, LI_add, LI_m] at a2 a4 a5 a6
  --> a2 : LI (fun k => v k / w k) p ≤ b;  a4 : LI w p ≤ d
  --> a5 : c * LI (fun k => v k / w k) p + a * LI w p - a * c ≤ LI v p
  --> a6 : d * LI (fun k => v k / w k) p + b * LI w p - b * d ≤ LI v p
  generalize LI (fun k => v k/w k) p = Q at *
  --> Q : ℝ;  a1 : a ≤ Q;  a2 : Q ≤ b;  a5 : c * Q + a * LI w p - a * c ≤ LI v p
  --> a6 : d * Q + b * LI w p - b * d ≤ LI v p  ⊢ Q - (b - a) * (d - c) / 4 / c ≤ LI v p / LI w p
  generalize LI w p = G at *
  --> G : ℝ;  a3 : c ≤ G;  a4 : G ≤ d;  a5 : c * Q + a * G - a * c ≤ LI v p
  --> a6 : d * Q + b * G - b * d ≤ LI v p  ⊢ Q - (b - a) * (d - c) / 4 / c ≤ LI v p / G
  have n : 0 ≤ (b-a)*(d-c)/4 := by nlinarith only [a1.trans a2, a3.trans a4]
  have k : Q*G-LI v p ≤ (b-a)*(d-c)/4 := by
    rcases le_total (Q*G-LI v p) 0 with z | z
    --> z : Q * G - LI v p ≤ 0
    · linarith
    --> z : 0 ≤ Q * G - LI v p
    refine le_of_sq_le_sq ?_ n
    --> ⊢ (Q * G - LI v p) ^ 2 ≤ ((b - a) * (d - c) / 4) ^ 2
    have x := mul_le_mul (by linarith : Q*G-LI v p ≤ (Q-a)*(G-c)) (by linarith : Q*G-LI v p ≤ (b-Q)*(d-G)) z (by linarith)
    --> x : (Q * G - LI v p) * (Q * G - LI v p) ≤ (Q - a) * (G - c) * ((b - Q) * (d - G))
    have y := mul_le_mul (by linarith [sq_nonneg (2*Q-a-b)] : (Q-a)*(b-Q) ≤ (b-a)^2/4) (by linarith [sq_nonneg (2*G-c-d)] : (G-c)*(d-G) ≤ (d-c)^2/4) (by nlinarith only [a3,a4]) (by positivity)
    --> y : (Q - a) * (b - Q) * ((G - c) * (d - G)) ≤ (b - a) ^ 2 / 4 * ((d - c) ^ 2 / 4)
    linarith
  have := div_le_div₀ n k cp a3
  --> this : (Q * G - LI v p) / G ≤ (b - a) * (d - c) / 4 / c
  rw [sub_div, mul_div_cancel_right₀ _ (cp.trans_le a3).ne'] at this; /-> this : Q - LI v p / G ≤ (b - a) * (d - c) / 4 / c -/ linarith
lemma bit_b {k} (l : k < 8) (d) : bit k d ≤ 1 := by unfold bit; /-> ⊢ (if d = 0 then k % 2 else if d = 1 then k / 2 % 2 else k / 4) ≤ 1 -/ split_ifs <;> omega
lemma LI_coul (u : p ∈ UC) (x : Space) {h : ℝ} (hp : 0 < h) (r) (e : r = √(gap (x 0) h+gap (x 1) h+gap (x 2) h)) : 1/max ‖x+h•p‖ (1/16000) ≤ LI (fun k => if r < 1.01*h then 1/max r (1/16000) else 1/√((x 0+h*bit k 0)^2+(x 1+h*bit k 1)^2+(x 2+h*bit k 2)^2)+3*h^2/(8*r^3)) p := by
  have n (p : Space) : √((x 0+h*p 0)^2+(x 1+h*p 1)^2+(x 2+h*p 2)^2) = ‖x+h•p‖ := by rw [← Real.sqrt_sq (norm_nonneg _), nsq]; /-> ⊢ … = √((x + h • p).ofLp 0 ^ 2 + (x + h • p).ofLp 1 ^ 2 + (x + h • p).ofLp 2 ^ 2) -/ rfl
  have l (p : Space) (u : ∀ d, 0 ≤ p d ∧ p d ≤ 1) : r ≤ ‖x+h•p‖ := by
    have a (d) : gap (x d) h ≤ (x d+h*p d)^2 := by
      rw [← sq_abs]; unfold gap; gcongr
      --> ⊢ max 0 (max (x.ofLp d) (-(x.ofLp d + h))) ≤ |x.ofLp d + h * p.ofLp d|
      refine max_le (abs_nonneg _) (max_le (le_abs.2 (.inl ?_)) (le_abs.2 (.inr ?_))) <;> nlinarith [u d]
    rw [e, ← n]; /-> ⊢ √(gap (x.ofLp 0) h + gap (x.ofLp 1) h + gap (x.ofLp 2) h) ≤ √((x.ofLp 0 + h * p.ofLp 0) ^ 2 + (x.ofLp 1 + h * p.ofLp 1) ^ 2 + (x.ofLp 2 + h * p.ofLp 2) ^ 2) -/ exact Real.sqrt_le_sqrt (by linarith [a 0, a 1, a 2])
  have lp := l p fun d => ⟨(u d).1.le, (u d).2.le⟩
  --> lp : r ≤ ‖x + h • p‖
  clear e
  split_ifs with z
  --> z : r < 1.01 * h  ⊢ 1 / max ‖x + h • p‖ (1 / 16000) ≤ LI (fun k => 1 / max r (1 / 16000)) p
  · rw [LI_k]; /-> ⊢ 1 / max ‖x + h • p‖ (1 / 16000) ≤ 1 / max r (1 / 16000) -/ gcongr
  --> z : ¬r < 1.01 * h  ⊢ 1 / max ‖x + h • p‖ (1 / 16000) ≤ LI (fun k => …) p
  have rp : 0 < r := by linarith
  have m : LI (fun k => ‖x+h•cor k‖^2) p-‖x+h•p‖^2 ≤ 3*h^2/4 := by
    simp only [nsq]; simp [LI, lerp, bit]
    --> ⊢ x.ofLp 0 ^ 2 + x.ofLp 1 ^ 2 + x.ofLp 2 ^ 2 + p.ofLp 0 * ((x.ofLp 0 + h) ^ 2 - x.ofLp 0 ^ 2) + p.ofLp 1 * ((x.ofLp 1 + h) ^ 2 - x.ofLp 1 ^ 2) + p.ofLp 2 * ((x.ofLp 2 + h) ^ 2 - x.ofLp 2 ^ 2) ≤ 3 * h ^ 2 / 4 + ((x.ofLp 0 + h * p.ofLp 0) ^ 2 + (x.ofLp 1 + h * p.ofLp 1) ^ 2 + (x.ofLp 2 + h * p.ofLp 2) ^ 2)
    linarith [sq_nonneg (h*(p 0-1/2)), sq_nonneg (h*(p 1-1/2)), sq_nonneg (h*(p 2-1/2))]
  generalize ‖x+h•p‖ = R at *
  --> R : ℝ;  lp : r ≤ R;  m : LI (fun k => ‖x + h • cor k‖ ^ 2) p - R ^ 2 ≤ 3 * h ^ 2 / 4
  --> ⊢ 1 / max R (1 / 16000) ≤ …
  have Rp := rp.trans_le lp
  --> Rp : 0 < R
  refine le_trans ?_ (LI_le u (v := fun k => 1/R-(‖x+h•cor k‖^2-R^2)/(2*R^3)+3*h^2/(8*r^3)) fun k b => ?_)
  --> ⊢ 1 / max R (1 / 16000) ≤ LI (fun k => 1 / R - (‖x + h • cor k‖ ^ 2 - R ^ 2) / (2 * R ^ 3) + 3 * h ^ 2 / (8 * r ^ 3)) p
  · rw [LI_add, LI_sub, LI_k, LI_k, LI_d, LI_sub, LI_k]
    --> ⊢ 1 / max R (1 / 16000) ≤ 1 / R - (LI (fun k => ‖x + h • cor k‖ ^ 2) p - R ^ 2) / (2 * R ^ 3) + 3 * h ^ 2 / (8 * r ^ 3)
    have := div_le_div₀ (by positivity) m (by positivity) (by gcongr : 2*r^3 ≤ 2*R^3)
    --> this : (LI (fun k => ‖x + h • cor k‖ ^ 2) p - R ^ 2) / (2 * R ^ 3) ≤ 3 * h ^ 2 / 4 / (2 * r ^ 3)
    rw [show 3*h^2/4/(2*r^3) = 3*h^2/(8*r^3) by ring] at this; /-> this : (LI (fun k => ‖x + h • cor k‖ ^ 2) p - R ^ 2) / (2 * R ^ 3) ≤ 3 * h ^ 2 / (8 * r ^ 3) -/ exact (one_div_le_one_div_of_le Rp (le_max_left _ _)).trans ((fun (a b c : ℝ) (h : b ≤ c) => (by linarith only [h] : a ≤ a-b+c)) _ _ _ this)
  --> k : ℕ;  b : k < 8
  --> ⊢ 1 / R - (‖x + h • cor k‖ ^ 2 - R ^ 2) / (2 * R ^ 3) + 3 * h ^ 2 / (8 * r ^ 3) ≤ …
  · have q := rp.trans_le (l (cor k) fun d => by simp [bit_b b])
    --> q : 0 < ‖x + h • cor k‖
    have := n (cor k); simp only [cor_a, Fin.val_zero, Fin.val_one, Fin.val_two] at this; rw [this]
    --> this : √((x.ofLp 0 + h * ↑(bit k 0)) ^ 2 + (x.ofLp 1 + h * ↑(bit k 1)) ^ 2 + (x.ofLp 2 + h * ↑(bit k 2)) ^ 2) = ‖x + h • cor k‖
    --> ⊢ … ≤ 1 / ‖x + h • cor k‖ + 3 * h ^ 2 / (8 * r ^ 3)
    generalize ‖x+h•cor k‖ = S at *
    --> S : ℝ;  q : 0 < S
    --> this : √((x.ofLp 0 + h * ↑(bit k 0)) ^ 2 + (x.ofLp 1 + h * ↑(bit k 1)) ^ 2 + (x.ofLp 2 + h * ↑(bit k 2)) ^ 2) = S
    --> ⊢ 1 / R - (S ^ 2 - R ^ 2) / (2 * R ^ 3) + 3 * h ^ 2 / (8 * r ^ 3) ≤ 1 / S + 3 * h ^ 2 / (8 * r ^ 3)
    rw [add_le_add_iff_right]; field_simp; /-> ⊢ S * (R ^ 2 * 2 - (S ^ 2 - R ^ 2)) ≤ R ^ 3 * 2 -/ nlinarith only [(by positivity : 0 ≤ (S-R)^2*(S+2*R))]
lemma LI_n (u : p ∈ UC) (z : Fin 3 → ℕ → ℝ) (h : ∀ k < 8, 0 ≤ v k ∧ ∑ d, z d k^2 ≤ v k^2) : 0 ≤ LI v p ∧ ∑ d, LI (z d) p^2 ≤ LI v p^2 := by
  have n := LI_ge u fun k l => (h k l).1
  --> n : 0 ≤ LI v p
  have := LI_le u fun k l => (Real.sum_mul_le_sqrt_mul_sqrt univ (fun d => LI (z d) p) (z · k)).trans (mul_le_mul_of_nonneg_left (Real.sqrt_le_iff.2 (h k l)) (Real.sqrt_nonneg _))
  --> this : LI (fun k => ∑ i, LI (z i) p * z i k) p ≤ LI (fun k => √(∑ i, LI (z i) p ^ 2) * v k) p
  simp only [LI_sum, LI_m, ← sq] at this
  --> this : ∑ x, LI (z x) p ^ 2 ≤ √(∑ x, LI (z x) p ^ 2) * LI v p
  exact ⟨n, by linarith [Real.sq_sqrt (by positivity : 0 ≤ ∑ d, LI (z d) p^2), sq_nonneg (√(∑ d, LI (z d) p^2)-LI v p)]⟩
lemma LI_x (d : Fin 3) (a h : ℝ) : LI (fun k => v k*(a+h*bit k d)) p = LI v p*(a+h*p d)+p d*(1-p d)*h*(LI (fun k => v (sb k d 1)) p-LI (fun k => v (sb k d 0)) p) := by
  rcases f3 d with rfl|rfl|rfl <;> simp [LI, lerp, bit, sb] <;> ring
lemma mm_b (v x y h g a b c d : ℕ) {s t : ℝ} (hs : 0 < s ∧ s < 1) (ht : 0 < t ∧ t < 1) : (4*((v:ℝ)*x-v*y+s*(1-s)*h*(a-b)+t*(1-t)*g*(d-c)))^2 ≤ (mm v x y h g a b c d:ℝ)^2 := by
  have n (a b : ℕ) : (a:ℝ)-b ≤ (a-b:ℕ) := by rw [sub_le_iff_le_add]; norm_cast; /-> ⊢ a ≤ a - b + b -/ omega
  have q {s : ℝ} (hs : 0 < s ∧ s < 1) (h a b : ℕ) : 4*s*(1-s)*(h*((a:ℝ)-b)) ≤ h*(a-b:ℕ) :=
    (mul_le_mul_of_nonneg_left (mul_le_mul_of_nonneg_left (n a b) h.cast_nonneg) (by nlinarith)).trans (mul_le_of_le_one_left (by positivity) (by linarith [sq_nonneg (2*s-1)]))
  rw [← sq_abs]; gcongr; rw [abs_eq_max_neg, mm, Nat.cast_max]
  --> ⊢ max … (-(4 * (↑v * ↑x - ↑v * ↑y + s * (1 - s) * ↑h * (↑a - ↑b) + t * (1 - t) * ↑g * (↑d - ↑c)))) ≤ max ↑(4 * v * x + h * (a - b) + g * (d - c) - 4 * v * y) ↑(4 * v * y + h * (b - a) + g * (c - d) - 4 * v * x)
  refine max_le_max (le_trans ?_ (n _ _)) (le_trans ?_ (n _ _)) <;> push_cast <;> linarith [q hs h a b, q hs h b a, q ht g c d, q ht g d c]
lemma LI_pair {q} (u : p ∈ UC) (u' : q ∈ UC) (K : ℕ → ℕ → ℕ) (a b G H : ℕ → ℕ) (h g : ℕ) (f : ∀ k < 8, ∀ l < 8, ∑ d : Fin 3, mm (K k l) (a d+h*bit k d) (b d+g*bit l d) h g (K (sb k d 0) l) (K (sb k d 1) l) (K k (sb l d 0)) (K k (sb l d 1))^2 ≤ (G k+H l)^2) : ∑ d : Fin 3, (4*LI (fun k => LI (fun l => K k l) q) p*(a d+h*p d-(b d+g*q d)))^2 ≤ (LI (fun k => G k) p+LI (fun k => H k) q)^2 := by
  let z (d : Fin 3) (k l) : ℝ := 4*(K k l*(a d+h*bit k d)-K k l*(b d+g*bit l d)+p d*(1-p d)*h*(K (sb k d 0) l-K (sb k d 1) l)+q d*(1-q d)*g*(K k (sb l d 1)-K k (sb l d 0)))
  have := (LI_n u (fun d k => LI (z d k) q) fun k i => LI_n (v := fun l => G k+H l) u' (z · k) fun l j => ⟨by positivity, by
    --> k : ℕ;  i : k < 8;  l : ℕ;  j : l < 8  ⊢ ∑ d, z d k l ^ 2 ≤ (↑(G k) + ↑(H l)) ^ 2
    have f := (Nat.cast_le (α := ℝ)).2 (f k i l j); push_cast at f
    --> f : ∑ x, ↑(mm (K k l) (a ↑x + h * bit k ↑x) (b ↑x + g * bit l ↑x) h g (K (sb k (↑x) 0) l) (K (sb k (↑x) 1) l) (K k (sb l (↑x) 0)) (K k (sb l (↑x) 1))) ^ 2 ≤ (↑(G k) + ↑(H l)) ^ 2
    refine le_trans (sum_le_sum fun d _ => le_trans ?_ (mm_b _ _ _ _ _ _ _ _ _ (u d) (u' d))) f
    --> d : Fin 3;  x✝ : d ∈ univ
    --> ⊢ z d k l ^ 2 ≤ (4 * (↑(K k l) * ↑(a ↑d + h * bit k ↑d) - ↑(K k l) * ↑(b ↑d + g * bit l ↑d) + p.ofLp d * (1 - p.ofLp d) * ↑h * (↑(K (sb k (↑d) 0) l) - ↑(K (sb k (↑d) 1) l)) + q.ofLp d * (1 - q.ofLp d) * ↑g * (↑(K k (sb l (↑d) 1)) - ↑(K k (sb l (↑d) 0))))) ^ 2
    push_cast; rfl⟩).2
  --> this : ∑ d, LI (fun k => LI (z d k) q) p ^ 2 ≤ LI (fun k => LI (fun l => ↑(G k) + ↑(H l)) q) p ^ 2
  simp only [LI_add, LI_k] at this
  --> this : ∑ d, LI (fun k => LI (z d k) q) p ^ 2 ≤ (LI (fun k => ↑(G k)) p + LI (fun k => ↑(H k)) q) ^ 2
  refine le_trans (sum_congr rfl fun d _ => ?_).le this
  --> d : Fin 3;  x✝ : d ∈ univ  ⊢ … = LI (fun k => LI (z d k) q) p ^ 2
  simp only [z, LI_m, LI_add, LI_sub, LI_r, LI_x]; ring
lemma LI_q (u : p ∈ UC) (h : ∀ k < 8, 0 < w k) (z : 0 < LI w p) : LI v p^2/LI w p ≤ LI (fun k => v k^2/w k) p := by
  have a (t : ℝ) := LI_le u (v := fun k => 2*t*v k-t^2*w k) (w := fun k => v k^2/w k) fun k l => by rw [le_div_iff₀ (h k l)]; /-> t : ℝ;  k : ℕ;  l : k < 8  ⊢ (2 * t * v k - t ^ 2 * w k) * w k ≤ v k ^ 2 -/ linarith [sq_nonneg (v k-t*w k)]
  --> a : ∀ (t : ℝ), LI (fun k => 2 * t * v k - t ^ 2 * w k) p ≤ LI (fun k => v k ^ 2 / w k) p
  refine le_trans (le_of_eq ?_) (a (LI v p/LI w p)); rw [LI_sub, LI_m, LI_m]; field_simp; /-> ⊢ LI v p ^ 2 = LI v p ^ 2 * (2 - 1) -/ ring
lemma LI_line (d : Fin 3) (t : ℝ) : LI v (p+t•ee d) = LI v p+t*LI (fun k => v (sb k d 1)-v (sb k d 0)) p := by
  rcases f3 d with rfl|rfl|rfl <;> simp [LI, lerp, ee, sb] <;> ring
end
def VC (x : Space) := ∑ a, ZZ a*(1/max ‖x-RR a‖ (1/16000))
@[fun_prop] lemma VC_c : Continuous VC := by unfold VC; /-> ⊢ Continuous fun x => ∑ a, ZZ a * (1 / max ‖x - RR a‖ (1 / 16000)) -/ fun_prop (disch := intros; /-> i : Fin 5;  a✝ : i ∈ univ;  x✝ : Space  ⊢ max ‖x✝ - RR i‖ (1 / 16000) ≠ 0 -/ positivity)
def LO (c : ℕ) := pt (lo c 0) (lo c 1) (lo c 2)
@[simp] lemma LO_a (c d) : LO c d = lo c d := by fin_cases d <;> rfl
def WC (c : ℕ) (p : Space) := LI (wg c 0) p/max (LI (wg c 1) p) 0.000001
@[fun_prop] lemma WC_c (c) : Continuous (WC c) := by unfold WC; /-> ⊢ Continuous fun p => LI (wg c 0) p / max (LI (wg c 1) p) 1e-6 -/ fun_prop (disch := intros; /-> x✝ : Space  ⊢ max (LI (wg c 1) x✝) 1e-6 ≠ 0 -/ positivity)
def UU (c : ℕ) (p : Space) := II+WC c p-VC (LO c+hh c•p)
@[fun_prop] lemma UU_c (c) : Continuous (UU c) := by unfold UU; fun_prop
lemma m8 (g : ℕ → ℝ) : ∀ k < 8, g 0 ⊓ (g 1 ⊓ (g 2 ⊓ (g 3 ⊓ (g 4 ⊓ (g 5 ⊓ (g 6 ⊓ g 7)))))) ≤ g k ∧ g k ≤ g 0 ⊔ (g 1 ⊔ (g 2 ⊔ (g 3 ⊔ (g 4 ⊔ (g 5 ⊔ (g 6 ⊔ g 7)))))) := fun k l => by interval_cases k <;> simp
lemma allp {v : ℕ → ℝ} {d : ∀ k, Decidable (0 < v k)} (h : ∑ k ∈ range 8, (@ite ℕ (0 < v k) (d k) 0 1) = 0) : ∀ k < 8, 0 < v k := fun k l => by
  --> ⊢ 0 < v k
  by_contra n
  --> n : ¬0 < v k  ⊢ False
  have := sum_eq_zero_iff.1 h k (mem_range.2 l)
  --> this : (if 0 < v k then 0 else 1) = 0
  rw [if_neg n] at this; /-> this : 1 = 0 -/ omega
lemma leaf_ok {c} (hp : 0 < hh c) (o : Space) {e : ℝ} (ep : 0 < e) (H) (E : leaf c (o 0) (o 1) (o 2) e = H) (z : 0 < H) : Cl (fun p => UU c (o+e•p)+lam c) H := by
  unfold leaf at E; extract_lets h x y w g q rm og gm er v at E
  --> h x y w : ℝ;  g q rm : ℕ → ℝ;  og gm er : ℝ;  v : ℕ → ℝ
  --> E : (if 1e-6 ≤ gm ∧ (∑ k ∈ range 8, if 0 < v k then 0 else 1) = 0 then (∑ k ∈ range 8, 1 / v k) / 8 else -1) = H
  split_ifs at E with k
  swap; /-> k : ¬(1e-6 ≤ gm ∧ (∑ k ∈ range 8, if 0 < v k then 0 else 1) = 0);  E : -1 = H -/ linarith
  --> k : 1e-6 ≤ gm ∧ (∑ k ∈ range 8, if 0 < v k then 0 else 1) = 0;  E : (∑ k ∈ range 8, 1 / v k) / 8 = H
  subst E; refine Cl_l (by fun_prop) (allp k.2) fun p u => ?_
  --> z : 0 < (∑ k ∈ range 8, 1 / v k) / 8;  p : Space;  u : p ∈ UC  ⊢ LI v p ≤ UU c (o + e • p) + lam c
  have gp : 0 < gm := lt_of_lt_of_le (by norm_num) k.1
  have a : LI q p-er ≤ WC c (o+e•p) := by
    have b : 0.000001 ≤ LI (wg c 1) (o+e•p) := by rw [LI_re]; /-> ⊢ 1e-6 ≤ LI (fun k => LI (wg c 1) (o + e • cor k)) p -/ exact le_trans (by linarith [k.1]) (LI_ge (c := gm) u fun k l => (m8 g k l).1)
    rw [WC, max_eq_left b, LI_re, LI_re (p := p)]
    --> ⊢ LI q p - er ≤ LI (fun k => LI (wg c 0) (o + e • cor k)) p / LI (fun k => LI (wg c 1) (o + e • cor k)) p
    exact LI_cov (v := fun k => LI (wg c 0) (o+e•cor k)) (w := g) u gp (m8 q) (m8 g)
  simp only [v, LI_sub, LI_add, LI_k, LI_sum, LI_m, UU]
  --> ⊢ II + lam c + LI q p - er - ∑ x_1 ∈ range 5, ↑(nz x_1) * LI (fun k => if rm x_1 < 1.01 * h then 1 / max (rm x_1) (1 / 16000) else 1 / √((x - rx x_1 + h * ↑(bit k 0)) ^ 2 + (y - ry x_1 + h * ↑(bit k 1)) ^ 2 + (w + h * ↑(bit k 2)) ^ 2) + 3 * h ^ 2 / (8 * rm x_1 ^ 3)) p ≤ II + WC c (o + e • p) - VC (LO c + hh c • (o + e • p)) + lam c
  have t {S} (b : VC (LO c+hh c•(o+e•p)) ≤ S) : II+lam c+LI q p-er-S ≤ II+WC c (o+e•p)-VC (LO c+hh c•(o+e•p))+lam c := by linarith
  apply t; rw [sum_range]; refine sum_le_sum fun i _ => ?_
  --> i : Fin 5;  x✝ : i ∈ univ
  --> ⊢ ZZ i * (1 / max ‖LO c + hh c • (o + e • p) - RR i‖ (1 / 16000)) ≤ ↑(nz ↑i) * LI (fun k => if rm ↑i < 1.01 * h then 1 / max (rm ↑i) (1 / 16000) else 1 / √((x - rx ↑i + h * ↑(bit k 0)) ^ 2 + (y - ry ↑i + h * ↑(bit k 1)) ^ 2 + (w + h * ↑(bit k 2)) ^ 2) + 3 * h ^ 2 / (8 * rm ↑i ^ 3)) p
  have r : RR i = pt (rx i) (ry i) 0 ∧ ZZ i = nz i := by fin_cases i <;> norm_num [RR, pt, rx, ry, ZZ, nz]
  rw [r.2, show LO c+hh c•(o+e•p)-RR i = pt (x-rx i) (y-ry i) w+h•p by rw [r.1]; ext d; /-> d : Fin 3  ⊢ (LO c + hh c • (o + e • p) - pt (rx ↑i) (ry ↑i) 0).ofLp d = (pt (x - rx ↑i) (y - ry ↑i) w + h • p).ofLp d -/ fin_cases d <;> simp [x, y, w, h] <;> ring]
  --> ⊢ ↑(nz ↑i) * (1 / max ‖pt (x - rx ↑i) (y - ry ↑i) w + h • p‖ (1 / 16000)) ≤ …
  exact mul_le_mul_of_nonneg_left (LI_coul u (pt (x-rx i) (y-ry i) w) (mul_pos hp ep) (rm i) rfl) (by positivity)
lemma harm_ok {c} (hp : 0 < hh c) (n) : ∀ (o : Space) (e : ℝ), 0 < e → ∀ H, harm n c (o 0) (o 1) (o 2) e = H → 0 < H → Cl (fun p => UU c (o+e•p)+lam c) H := by
  induction n using Nat.strong_induction_on with | _ n ih => ?_
  --> ih : ∀ m < n, ∀ (o : Space) (e : ℝ), 0 < e → ∀ (H : ℝ), harm m c (o.ofLp 0) (o.ofLp 1) (o.ofLp 2) e = H → 0 < H → Cl (fun p => UU c (o + e • p) + lam c) H
  intro o e ep H E z
  --> o : Space;  e : ℝ;  ep : 0 < e;  H : ℝ;  E : harm n c (o.ofLp 0) (o.ofLp 1) (o.ofLp 2) e = H
  --> z : 0 < H
  rw [harm] at E; try dsimp only at E
  rcases ite_eq_iff.1 E with ⟨a, b⟩ | ⟨_, b⟩
  swap; /-> left✝ : ¬(∑ k ∈ range 8, if 0 < if n = 0 then 0 else if fine c (o.ofLp 0) (o.ofLp 1) (o.ofLp 2) e = 1 then 0 else harm (n - 1) c (o.ofLp 0 + e / 2 * ↑(bit k 0)) (o.ofLp 1 + e / 2 * ↑(bit k 1)) (o.ofLp 2 + e / 2 * ↑(bit k 2)) (e / 2) then 0 else 1) = 0;  b : leaf c (o.ofLp 0) (o.ofLp 1) (o.ofLp 2) e = H -/ exact leaf_ok hp o ep H b z
  --> a : (∑ k ∈ range 8, if 0 < if n = 0 then 0 else if fine c (o.ofLp 0) (o.ofLp 1) (o.ofLp 2) e = 1 then 0 else harm (n - 1) c (o.ofLp 0 + e / 2 * ↑(bit k 0)) (o.ofLp 1 + e / 2 * ↑(bit k 1)) (o.ofLp 2 + e / 2 * ↑(bit k 2)) (e / 2) then 0 else 1) = 0
  --> b : (∑ k ∈ range 8, if n = 0 then 0 else if fine c (o.ofLp 0) (o.ofLp 1) (o.ofLp 2) e = 1 then 0 else harm (n - 1) c (o.ofLp 0 + e / 2 * ↑(bit k 0)) (o.ofLp 1 + e / 2 * ↑(bit k 1)) (o.ofLp 2 + e / 2 * ↑(bit k 2)) (e / 2)) / 8 = H
  rw [← b]; refine Cl_s (by fun_prop) fun k l => ?_
  --> k : ℕ;  l : k < 8
  --> ⊢ Cl (fun p => UU c (o + e • (1 / 2) • (cor k + p)) + lam c) (if n = 0 then 0 else if fine c (o.ofLp 0) (o.ofLp 1) (o.ofLp 2) e = 1 then 0 else harm (n - 1) c (o.ofLp 0 + e / 2 * ↑(bit k 0)) (o.ofLp 1 + e / 2 * ↑(bit k 1)) (o.ofLp 2 + e / 2 * ↑(bit k 2)) (e / 2))
  have a := allp a k l
  --> a : 0 < if n = 0 then 0 else if fine c (o.ofLp 0) (o.ofLp 1) (o.ofLp 2) e = 1 then 0 else harm (n - 1) c (o.ofLp 0 + e / 2 * ↑(bit k 0)) (o.ofLp 1 + e / 2 * ↑(bit k 1)) (o.ofLp 2 + e / 2 * ↑(bit k 2)) (e / 2)
  clear E b
  split_ifs at a ⊢ with i j
  --> i : n = 0;  a : 0 < 0  ⊢ Cl (fun p => UU c (o + e • (1 / 2) • (cor k + p)) + lam c) 0
  · linarith
  --> i : ¬n = 0;  j : fine c (o.ofLp 0) (o.ofLp 1) (o.ofLp 2) e = 1;  a : 0 < 0
  --> ⊢ Cl (fun p => UU c (o + e • (1 / 2) • (cor k + p)) + lam c) 0
  · linarith
  --> i : ¬n = 0;  j : ¬fine c (o.ofLp 0) (o.ofLp 1) (o.ofLp 2) e = 1
  --> a : 0 < harm (n - 1) c (o.ofLp 0 + e / 2 * ↑(bit k 0)) (o.ofLp 1 + e / 2 * ↑(bit k 1)) (o.ofLp 2 + e / 2 * ↑(bit k 2)) (e / 2)
  --> ⊢ Cl … (harm (n - 1) c (o.ofLp 0 + e / 2 * ↑(bit k 0)) (o.ofLp 1 + e / 2 * ↑(bit k 1)) (o.ofLp 2 + e / 2 * ↑(bit k 2)) (e / 2))
  have q (p) : o+e•((1/2:ℝ)•(cor k+p)) = o+(e/2)•cor k+(e/2)•p := by module
  simp only [q]
  --> ⊢ Cl (fun p => UU c (o + (e / 2) • cor k + (e / 2) • p) + lam c) …
  exact ih (n-1) (by omega) (o+(e/2)•cor k) (e/2) (by positivity) _ rfl a
end EA

end
end
section
open MeasureTheory
noncomputable section
namespace EA
open Finset Filter Topology Numerics
section
variable {f g : Space → ℝ}
lemma Ap.k (c : ℝ) : Ap fun _ => c := ⟨|c|, fun _ _ => c, fun _ => ⟨contDiff_const, by simp [D]⟩, by simp⟩
lemma Ap.add (a : Ap f) (b : Ap g) : Ap fun x => f x+g x := by
  obtain ⟨C, F, a, p⟩ := a; obtain ⟨E, G, b, q⟩ := b
  --> C : ℝ;  F : ℕ → Space → ℝ;  a : ∀ (n : ℕ), Bd C (F n)
  --> p : ∀ᵐ (x : Space), ∀ᶠ (n : ℕ) in atTop, F n =ᶠ[𝓝 x] f;  E : ℝ;  G : ℕ → Space → ℝ
  --> b : ∀ (n : ℕ), Bd E (G n);  q : ∀ᵐ (x : Space), ∀ᶠ (n : ℕ) in atTop, G n =ᶠ[𝓝 x] g
  refine ⟨C+E, fun n => F n+G n, fun n => ⟨(a n).1.add (b n).1, fun x => ⟨(abs_add_le _ _).trans (add_le_add ((a n).2 x).1 ((b n).2 x).1), fun k => ?_⟩⟩, ?_⟩
  --> n : ℕ;  x : Space;  k : Fin 3  ⊢ |D (ee k) ((fun n => F n + G n) n) x| ≤ C + E
  · rw [D_add (a n).1 (b n).1]; /-> ⊢ |D (ee k) (F n) x + D (ee k) (G n) x| ≤ C + E -/ exact (abs_add_le _ _).trans (add_le_add (((a n).2 x).2 k) (((b n).2 x).2 k))
  --> ⊢ ∀ᵐ (x : Space), ∀ᶠ (n : ℕ) in atTop, (fun n => F n + G n) n =ᶠ[𝓝 x] fun x => f x + g x
  · filter_upwards [p, q] with x p q; /-> x : Space;  p : ∀ᶠ (n : ℕ) in atTop, F n =ᶠ[𝓝 x] f;  q : ∀ᶠ (n : ℕ) in atTop, G n =ᶠ[𝓝 x] g  ⊢ ∀ᶠ (n : ℕ) in atTop, F n + G n =ᶠ[𝓝 x] fun x => f x + g x -/ filter_upwards [p, q] with n p q using p.add q
lemma Ap.mul (a : Ap f) (b : Ap g) : Ap fun x => f x*g x := by
  obtain ⟨C, F, a, p⟩ := a; obtain ⟨E, G, b, q⟩ := b
  --> C : ℝ;  F : ℕ → Space → ℝ;  a : ∀ (n : ℕ), Bd C (F n)
  --> p : ∀ᵐ (x : Space), ∀ᶠ (n : ℕ) in atTop, F n =ᶠ[𝓝 x] f;  E : ℝ;  G : ℕ → Space → ℝ
  --> b : ∀ (n : ℕ), Bd E (G n);  q : ∀ᵐ (x : Space), ∀ᶠ (n : ℕ) in atTop, G n =ᶠ[𝓝 x] g
  have m {x y : ℝ} (a : |x| ≤ C) (b : |y| ≤ E) : |x*y| ≤ C*E := by rw [abs_mul]; /-> ⊢ |x| * |y| ≤ C * E -/ exact mul_le_mul a b (abs_nonneg _) ((abs_nonneg _).trans a)
  refine ⟨C*E+C*E, fun n x => F n x*G n x, fun n => ⟨(a n).1.mul (b n).1, fun x => ⟨by linarith [m ((a n).2 x).1 ((b n).2 x).1, abs_nonneg (F n x*G n x)], fun k => ?_⟩⟩, ?_⟩
  --> n : ℕ;  x : Space;  k : Fin 3  ⊢ |D (ee k) ((fun n x => F n x * G n x) n) x| ≤ C * E + C * E
  · rw [D_mul (a n).1 (b n).1]; /-> ⊢ |D (ee k) (F n) x * G n x + F n x * D (ee k) (G n) x| ≤ C * E + C * E -/ exact (abs_add_le _ _).trans (add_le_add (m (((a n).2 x).2 k) ((b n).2 x).1) (m ((a n).2 x).1 (((b n).2 x).2 k)))
  --> ⊢ ∀ᵐ (x : Space), ∀ᶠ (n : ℕ) in atTop, (fun n x => F n x * G n x) n =ᶠ[𝓝 x] fun x => f x * g x
  · filter_upwards [p, q] with x p q; /-> x : Space;  p : ∀ᶠ (n : ℕ) in atTop, F n =ᶠ[𝓝 x] f;  q : ∀ᶠ (n : ℕ) in atTop, G n =ᶠ[𝓝 x] g  ⊢ ∀ᶠ (n : ℕ) in atTop, (fun x => F n x * G n x) =ᶠ[𝓝 x] fun x => f x * g x -/ filter_upwards [p, q] with n p q using p.mul q
lemma Ap.sum {f : ℕ → Space → ℝ} (h : ∀ i, Ap (f i)) (n) : Ap fun x => ∑ i ∈ range n, f i x := by
  induction n with
  --> ⊢ Ap fun x => ∑ i ∈ range 0, f i x
  | zero => exact Ap.k 0
  --> i : Ap fun x => ∑ i ∈ range n, f i x  ⊢ Ap fun x => ∑ i ∈ range (n + 1), f i x
  | succ n i => simpa only [sum_range_succ] using i.add (h n)
lemma D_line {x v : Space} {a} (h : DifferentiableAt ℝ f x) (k : HasDerivAt (fun t : ℝ => f (x+t•v)) a 0) : D v f x = a := HasDerivAt.unique (h.hasFDerivAt.hasLineDerivAt v) k
lemma Ap.comp (a : Ap f) {r : ℝ → ℝ} (s : Sm r) : Ap fun x => r (f x) := by
  obtain ⟨C, F, a, p⟩ := a
  --> C : ℝ;  F : ℕ → Space → ℝ;  a : ∀ (n : ℕ), Bd C (F n)
  --> p : ∀ᵐ (x : Space), ∀ᶠ (n : ℕ) in atTop, F n =ᶠ[𝓝 x] f
  obtain ⟨A, u⟩ := (isCompact_Icc (a := -C) (b := C)).exists_bound_of_continuousOn s.continuous.continuousOn
  --> A : ℝ;  u : ∀ x ∈ Set.Icc (-C) C, ‖r x‖ ≤ A
  obtain ⟨B, v⟩ := (isCompact_Icc (a := -C) (b := C)).exists_bound_of_continuousOn (s.continuous_deriv (by simp)).continuousOn
  --> B : ℝ;  v : ∀ x ∈ Set.Icc (-C) C, ‖deriv r x‖ ≤ B
  refine ⟨max A (B*C), fun n => r ∘ F n, fun n => ⟨s.comp (a n).1, fun x => ?_⟩, p.mono fun x p => p.mono fun n p => p.fun_comp r⟩
  --> n : ℕ;  x : Space
  --> ⊢ |(fun n => r ∘ F n) n x| ≤ max A (B * C) ∧ ∀ (k : Fin 3), |D (ee k) ((fun n => r ∘ F n) n) x| ≤ max A (B * C)
  have m := abs_le.1 ((a n).2 x).1
  --> m : -C ≤ F n x ∧ F n x ≤ C
  refine ⟨le_max_of_le_left (u _ m), fun k => le_max_of_le_right ?_⟩
  --> k : Fin 3  ⊢ |D (ee k) ((fun n => r ∘ F n) n) x| ≤ B * C
  rw [D, ((s.df _).hasDerivAt.comp_hasFDerivAt x ((a n).1.df x).hasFDerivAt).fderiv]
  --> ⊢ |(deriv r (F n x) • fderiv ℝ (F n) x) (ee k)| ≤ B * C
  exact (abs_mul _ _).le.trans (mul_le_mul (v _ m) (((a n).2 x).2 k) (abs_nonneg _) ((abs_nonneg _).trans (v _ m)))
lemma relu_ap : ∃ C, ∃ r : ℕ → ℝ → ℝ, (∀ n, Sm (r n)) ∧ (∀ n t, |r n t-max t 0| ≤ 1) ∧ (∀ n, LipschitzWith C (r n)) ∧ ∀ t ≠ 0, ∀ᶠ n in atTop, ∀ᶠ s in 𝓝 t, r n s = max s 0 := by
  let r (t : ℝ) := t*Real.smoothTransition t
  have s : Sm r := contDiff_id.mul Real.smoothTransition.contDiff
  have a (t) (h : t ≤ 0) : r t = 0 := by simp [r, Real.smoothTransition.zero_of_nonpos h]
  have b (t) (h : 1 ≤ t) : r t = t := by simp [r, Real.smoothTransition.one_of_one_le h]
  obtain ⟨B, v⟩ := (isCompact_Icc (a := (0:ℝ)) (b := 1)).exists_bound_of_continuousOn (s.continuous_deriv (by simp)).continuousOn
  --> B : ℝ;  v : ∀ x ∈ Set.Icc 0 1, ‖deriv r x‖ ≤ B
  have d (t) : ‖deriv r t‖ ≤ max B 1 := by
    rcases lt_or_ge t 0 with h | h
    --> h : t < 0
    · rw [EventuallyEq.deriv_eq (f := fun _ => 0) ((eventually_le_nhds h).mono a)]; /-> ⊢ ‖deriv (fun x => 0) t‖ ≤ max B 1 -/ simp
    --> h : 0 ≤ t
    rcases lt_or_ge 1 t with k | k
    --> k : 1 < t
    · rw [EventuallyEq.deriv_eq (f := fun t => t) ((eventually_ge_nhds k).mono b)]; /-> ⊢ ‖deriv (fun t => t) t‖ ≤ max B 1 -/ simp
    --> k : t ≤ 1
    exact le_max_of_le_left (v t ⟨h,k⟩)
  refine ⟨⟨max B 1, by positivity⟩, fun n t => r ((n+1)*t)/(n+1), fun n => (s.comp (by fun_prop)).div_const _, fun n t => ?_, fun n => ?_, fun t z => ?_⟩
  --> n : ℕ;  t : ℝ  ⊢ |(fun n t => r ((↑n + 1) * t) / (↑n + 1)) n t - max t 0| ≤ 1
  · have p : (0:ℝ) ≤ n := by positivity
    dsimp only
    --> ⊢ |r ((↑n + 1) * t) / (↑n + 1) - max t 0| ≤ 1
    rcases le_total t 0 with h | h
    --> h : t ≤ 0
    · rw [a _ (by nlinarith)]; /-> ⊢ |0 / (↑n + 1) - max t 0| ≤ 1 -/ simp [h]
    --> h : 0 ≤ t
    rcases le_total 1 t with k | k
    --> k : 1 ≤ t
    · rw [b _ (by nlinarith), mul_div_cancel_left₀ _ (by positivity)]; /-> ⊢ |t - max t 0| ≤ 1 -/ simp [h]
    --> k : t ≤ 1
    simp only [r]; rw [mul_assoc, mul_div_cancel_left₀ _ (by positivity), max_eq_left h, abs_le]
    --> ⊢ -1 ≤ t * ((↑n + 1) * t).smoothTransition - t ∧ t * ((↑n + 1) * t).smoothTransition - t ≤ 1
    constructor <;> nlinarith [Real.smoothTransition.nonneg ((n+1)*t), Real.smoothTransition.le_one ((n+1)*t)]
  --> n : ℕ  ⊢ LipschitzWith ⟨max B 1, ⋯⟩ ((fun n t => r ((↑n + 1) * t) / (↑n + 1)) n)
  · have e (t) : HasDerivAt (fun t => r ((n+1)*t)/(n+1)) (deriv r ((n+1)*t)) t := (((s.df _).hasDerivAt.comp t ((hasDerivAt_id' t).const_mul ((n:ℝ)+1))).div_const _).congr_deriv (by field_simp)
    exact lipschitzWith_of_nnnorm_deriv_le (fun t => (e t).differentiableAt) fun t => by rw [(e t).deriv]; /-> t : ℝ  ⊢ ‖deriv r ((↑n + 1) * t)‖₊ ≤ ⟨max B 1, ⋯⟩ -/ exact d _
  --> t : ℝ;  z : t ≠ 0
  --> ⊢ ∀ᶠ (n : ℕ) in atTop, ∀ᶠ (s : ℝ) in 𝓝 t, (fun n t => r ((↑n + 1) * t) / (↑n + 1)) n s = max s 0
  · rcases z.lt_or_gt with h | h
    --> h : t < 0
    · refine .of_forall fun n => (eventually_le_nhds h).mono fun s h => ?_
      --> n : ℕ;  s : ℝ;  h : s ≤ 0
      dsimp only; rw [a _ (mul_nonpos_of_nonneg_of_nonpos (by positivity) h)]; /-> ⊢ 0 / (↑n + 1) = max s 0 -/ simp [h]
    --> h : 0 < t
    filter_upwards [(tendsto_natCast_atTop_atTop.atTop_mul_const h).eventually_ge_atTop 2] with n k
    --> n : ℕ;  k : 2 ≤ ↑n * t  ⊢ ∀ᶠ (s : ℝ) in 𝓝 t, r ((↑n + 1) * s) / (↑n + 1) = max s 0
    filter_upwards [eventually_ge_nhds (half_lt_self h)] with s l
    --> s : ℝ;  l : t / 2 ≤ s
    rw [b _ (by nlinarith [n.cast_nonneg (α := ℝ)]), max_eq_left (by linarith)]; /-> ⊢ (↑n + 1) * s / (↑n + 1) = s -/ field_simp
def HT (a h t : ℝ) := max (min (t-a) (a+2*h-t)) 0
lemma Ap.hat (a h : ℝ) (p : 0 ≤ h) (d) : Ap fun x => HT a h (256*(x d+64)) := by
  obtain ⟨C, r, s, b, l, e⟩ := relu_ap
  --> C : NNReal;  r : ℕ → ℝ → ℝ;  s : ∀ (n : ℕ), Sm (r n);  b : ∀ (n : ℕ) (t : ℝ), |r n t - max t 0| ≤ 1
  --> l : ∀ (n : ℕ), LipschitzWith C (r n)
  --> e : ∀ (t : ℝ), t ≠ 0 → ∀ᶠ (n : ℕ) in atTop, ∀ᶠ (s : ℝ) in 𝓝 t, r n s = max s 0
  let R (n a) (x : Space) := r n (256*(x d+64)-a)
  have S (n a) : Sm (R n a) := (s n).comp (by fun_prop)
  have q (t) : HT a h t = max (t-a) 0-2*max (t-(a+h)) 0+max (t-(a+2*h)) 0 ∧ 0 ≤ HT a h t ∧ HT a h t ≤ h := by unfold HT; clear * - p; /-> ⊢ max (min (t - a) (a + 2 * h - t)) 0 = … ∧ 0 ≤ max (min (t - a) (a + 2 * h - t)) 0 ∧ max (min (t - a) (a + 2 * h - t)) 0 ≤ h -/ grind
  have E (a) : ∀ᵐ x : Space, ∀ᶠ n in atTop, ∀ᶠ y in 𝓝 x, R n a y = max (256*(y d+64)-a) 0 := by
    filter_upwards [(PiLp.volume_preserving_ofLp (Fin 3)).quasiMeasurePreserving.ae (Measure.ae_eval_ne (fun _ => volume) d (a/256-64))] with x z
    --> x : Space;  z : x.ofLp d ≠ a / 256 - 64
    refine (e (256*(x d+64)-a) fun k => z (by linarith)).mono fun n k => ?_
    --> n : ℕ;  k : ∀ᶠ (s : ℝ) in 𝓝 (256 * (x.ofLp d + 64) - a), r n s = max s 0
    exact ((by fun_prop : Continuous fun x : Space => 256*(x d+64)-a).tendsto x).eventually k
  refine ⟨h+4+1024*C, fun n x => R n a x-2*R n (a+h) x+R n (a+2*h) x, fun n => ?_, ?_⟩
  --> n : ℕ  ⊢ Bd (h + 4 + 1024 * ↑C) ((fun n x => R n a x - 2 * R n (a + h) x + R n (a + 2 * h) x) n)
  · have z : Sm fun x => R n a x-2*R n (a+h) x+R n (a+2*h) x := ((S _ _).sub (contDiff_const.mul (S _ _))).add (S _ _)
    refine ⟨z, fun x => ⟨?_, fun k => ?_⟩⟩
    --> x : Space  ⊢ |(fun n x => R n a x - 2 * R n (a + h) x + R n (a + 2 * h) x) n x| ≤ h + 4 + 1024 * ↑C
    · have b (a) := abs_le.1 (b n (256*(x d+64)-a))
      --> b : ∀ (a : ℝ), -1 ≤ r n (256 * (x.ofLp d + 64) - a) - max (256 * (x.ofLp d + 64) - a) 0 ∧ r n (256 * (x.ofLp d + 64) - a) - max (256 * (x.ofLp d + 64) - a) 0 ≤ 1
      simp only [R, abs_le]; /-> ⊢ -(h + 4 + 1024 * ↑C) ≤ r n (256 * (x.ofLp d + 64) - a) - 2 * r n (256 * (x.ofLp d + 64) - (a + h)) + r n (256 * (x.ofLp d + 64) - (a + 2 * h)) ∧ r n (256 * (x.ofLp d + 64) - a) - 2 * r n (256 * (x.ofLp d + 64) - (a + h)) + r n (256 * (x.ofLp d + 64) - (a + 2 * h)) ≤ h + 4 + 1024 * ↑C -/ constructor <;> linarith [b a, b (a+h), b (a+2*h), q (256*(x d+64)), C.coe_nonneg]
    --> x : Space;  k : Fin 3
    --> ⊢ |D (ee k) ((fun n x => R n a x - 2 * R n (a + h) x + R n (a + 2 * h) x) n) x| ≤ h + 4 + 1024 * ↑C
    have w (a) : ∃ v : ℝ, |v| ≤ C ∧ HasDerivAt (fun t : ℝ => R n a (x+t•ee k)) (256*v) 0 := by
      refine ⟨deriv (r n) (256*(x d+0*ee k d+64)-a)*ee k d, ?_, (((s n).df _).hasDerivAt.comp 0 (((((hasDerivAt_mul_const (ee k d)).const_add (x d)).add_const 64).const_mul 256).sub_const a)).congr_deriv (by ring)⟩
      --> ⊢ |deriv (r n) (256 * (x.ofLp d + 0 * (ee k).ofLp d + 64) - a) * (ee k).ofLp d| ≤ ↑C
      by_cases j : d = k
      --> j : d = k
      · simpa [ee, j] using norm_deriv_le_of_lipschitz (l n)
      --> j : ¬d = k
      · simp [ee, j]
    choose v b w using w
    --> v : ℝ → ℝ;  b : ∀ (a : ℝ), |v a| ≤ ↑C
    --> w : ∀ (a : ℝ), HasDerivAt (fun t => R n a (x + t • ee k)) (256 * v a) 0
    rw [D_line (z.df x) (((w a).fun_sub ((w (a+h)).const_mul 2)).fun_add (w (a+2*h)))]
    --> ⊢ |256 * v a - 2 * (256 * v (a + h)) + 256 * v (a + 2 * h)| ≤ h + 4 + 1024 * ↑C
    simp only [abs_le] at b ⊢; /-> b : ∀ (a : ℝ), -↑C ≤ v a ∧ v a ≤ ↑C  ⊢ -(h + 4 + 1024 * ↑C) ≤ … ∧ 256 * v a - 2 * (256 * v (a + h)) + 256 * v (a + 2 * h) ≤ h + 4 + 1024 * ↑C -/ constructor <;> linarith [b a, b (a+h), b (a+2*h)]
  --> ⊢ ∀ᵐ (x : Space), ∀ᶠ (n : ℕ) in atTop, (fun n x => R n a x - 2 * R n (a + h) x + R n (a + 2 * h) x) n =ᶠ[𝓝 x] …
  · filter_upwards [E a, E (a+h), E (a+2*h)] with x u v w
    --> x : Space
    --> u : ∀ᶠ (n : ℕ) in atTop, ∀ᶠ (y : Space) in 𝓝 x, R n a y = max (256 * (y.ofLp d + 64) - a) 0
    --> v : ∀ᶠ (n : ℕ) in atTop, ∀ᶠ (y : Space) in 𝓝 x, R n (a + h) y = max (256 * (y.ofLp d + 64) - (a + h)) 0
    --> w : ∀ᶠ (n : ℕ) in atTop, ∀ᶠ (y : Space) in 𝓝 x, R n (a + 2 * h) y = max (256 * (y.ofLp d + 64) - (a + 2 * h)) 0
    --> ⊢ ∀ᶠ (n : ℕ) in atTop, (fun x => …) =ᶠ[𝓝 x] …
    filter_upwards [u,v,w] with n u v w
    --> n : ℕ;  u : ∀ᶠ (y : Space) in 𝓝 x, R n a y = max (256 * (y.ofLp d + 64) - a) 0
    --> v : ∀ᶠ (y : Space) in 𝓝 x, R n (a + h) y = max (256 * (y.ofLp d + 64) - (a + h)) 0
    --> w : ∀ᶠ (y : Space) in 𝓝 x, R n (a + 2 * h) y = max (256 * (y.ofLp d + 64) - (a + 2 * h)) 0
    filter_upwards [u,v,w] with y u v w
    --> y : Space;  u : R n a y = max (256 * (y.ofLp d + 64) - a) 0
    --> v : R n (a + h) y = max (256 * (y.ofLp d + 64) - (a + h)) 0
    --> w : R n (a + 2 * h) y = max (256 * (y.ofLp d + 64) - (a + 2 * h)) 0
    --> ⊢ R n a y - 2 * R n (a + h) y + R n (a + 2 * h) y = HT a h (256 * (y.ofLp d + 64))
    rw [u,v,w,(q _).1]
def SQ (t : ℝ) := √√(t^2+(1-Real.smoothTransition (1000000*t)))
lemma SQ_s : Sm SQ := by
  have p (t : ℝ) : 0 < t^2+(1-Real.smoothTransition (1000000*t)) := by
    by_cases z : t = 0
    --> z : t = 0
    · simp [z]
    --> z : ¬t = 0
    linarith [Real.smoothTransition.le_one (1000000*t), (by positivity : 0 < t^2)]
  exact (ContDiff.sqrt ((contDiff_id.pow 2).add (contDiff_const.sub (Real.smoothTransition.contDiff.comp (by fun_prop)))) fun t => (p t).ne').sqrt fun t => (Real.sqrt_pos.2 (p t)).ne'
lemma SQ_e {t : ℝ} (h : 0.000001 ≤ t) : SQ t = √t := by
  rw [SQ, Real.smoothTransition.one_of_one_le (by linarith), sub_self, add_zero, Real.sqrt_sq (by linarith)]
def HX (j : ℕ) (d : Fin 3) (x : Space) := HT (hx j d) (hx j 3) (256*(x d+64))
def GG (x : Space) := gE+∑ j ∈ range nh, hco j*(HX j 0 x*HX j 1 x*HX j 2 x)
def FF (x : Space) := SQ (GG x)
lemma FF_ap : Ap FF := by
  have a (j d) : Ap (HX j d) := Ap.hat _ _ (by positivity) d
  exact ((Ap.k _).add (Ap.sum (fun j => (Ap.k _).mul (((a j 0).mul (a j 1)).mul (a j 2))) _)).comp SQ_s
end
end EA

end
end
section
open MeasureTheory
noncomputable section
namespace EA
open Finset Filter Topology Numerics
def QF (n) (x : ℕ → ℝ) (m : ℕ → ℕ → ℝ) := ∑ i ∈ range n, ∑ j ∈ range n, x i*m i j*x j
def LN (n) (x m : ℕ → ℝ) := ∑ i ∈ range n, x i*m i
section
variable {n : ℕ} {x a b : ℕ → ℝ} {f g : ℕ → ℕ → ℝ}
lemma QF_a : QF n x (fun i j => f i j+g i j) = QF n x f+QF n x g := by simp [QF, mul_add, add_mul, sum_add_distrib]
lemma QF_s : QF n x (fun i j => f i j-g i j) = QF n x f-QF n x g := by simp [QF, mul_sub, sub_mul]
lemma QF_m (c) : QF n x (fun i j => c*f i j) = c*QF n x f := by simp only [QF, mul_sum]; exact sum_congr rfl fun _ _ => sum_congr rfl fun _ _ => by ring
lemma QF_p : QF n x (fun i j => a i*b j) = LN n x a*LN n x b := by simp only [QF, LN, sum_mul_sum]; exact sum_congr rfl fun _ _ => sum_congr rfl fun _ _ => by ring
lemma QF_S (m) (f : ℕ → ℕ → ℕ → ℝ) : QF n x (fun i j => ∑ k ∈ range m, f k i j) = ∑ k ∈ range m, QF n x (f k) := by
  induction m with
  | zero => simp [QF]
  | succ m h => simp only [sum_range_succ, QF_a, h]
lemma LN_a : LN n x (fun i => a i+b i) = LN n x a+LN n x b := by simp [LN, mul_add, sum_add_distrib]
lemma LN_s : LN n x (fun i => a i-b i) = LN n x a-LN n x b := by simp [LN, mul_sub]
lemma LN_m (c) : LN n x (fun i => c*a i) = c*LN n x a := by simp only [LN, mul_sum, mul_left_comm]
lemma LN_d (c) : LN n x (fun i => a i/c) = LN n x a/c := by simp only [LN, sum_div, mul_div_assoc]
lemma LN_S (m) : LN n x (fun i => ∑ k ∈ range m, f k i) = ∑ k ∈ range m, LN n x (f k) := by simp only [LN, mul_sum]; /-> ⊢ ∑ x_1 ∈ range n, ∑ i ∈ range m, x x_1 * f i x_1 = ∑ k ∈ range m, ∑ i ∈ range n, x i * f k i -/ exact sum_comm
lemma LN_c {o v} (z : ℕ → ℝ) (h : cnt o n v = 1) : LN n (fun i => z (fv (o+i))) (fun i => ind (fv (o+i)) v) = z v := by
  trans z v*cnt o n v
  --> ⊢ (LN n (fun i => z (fv (o + i))) fun i => ↑(ind (fv (o + i)) v)) = z v * ↑(cnt o n v)
  · simp only [LN, cnt, Nat.cast_sum, mul_sum]; refine sum_congr rfl fun i _ => ?_
    --> i : ℕ;  x✝ : i ∈ range n  ⊢ z (fv (o + i)) * ↑(ind (fv (o + i)) v) = z v * ↑(ind (fv (o + i)) v)
    unfold ind; /-> ⊢ z (fv (o + i)) * ↑(if fv (o + i) = v then 1 else 0) = z v * ↑(if fv (o + i) = v then 1 else 0) -/ split_ifs with h <;> simp [h]
  --> ⊢ z v * ↑(cnt o n v) = z v
  · simp [h]
lemma QF_e {t} {s : ℕ → ℕ} (h : ∀ k < fb t, LN n x (fun i => ind (s i) k) = a k) : QF n x (fun i j => Numerics.em t (s i) (s j)) = QF (fb t) a (Numerics.em t) := by
  have e (i j) : Numerics.em t (s i) (s j) = ∑ a ∈ range (fb t), ∑ b ∈ range (fb t), Numerics.em t a b*((ind (s i) a:ℝ)*ind (s j) b) := by
    by_cases p : s i < fb t <;> by_cases q : s j < fb t <;> simp [ind, p, q] <;> simp [Numerics.em, p, q]
  simp only [e, QF_S, QF_m, QF_p]
  --> ⊢ ∑ x_1 ∈ range (fb t), ∑ x_2 ∈ range (fb t), Numerics.em t x_1 x_2 * ((LN n x fun i => ↑(ind (s i) x_1)) * LN n x fun j => ↑(ind (s j) x_2)) = QF (fb t) a (Numerics.em t)
  refine sum_congr rfl fun i p => sum_congr rfl fun j q => ?_
  --> i : ℕ;  p : i ∈ range (fb t);  j : ℕ;  q : j ∈ range (fb t)
  --> ⊢ Numerics.em t i j * ((LN n x fun i_1 => ↑(ind (s i_1) i)) * LN n x fun j_1 => ↑(ind (s j_1) j)) = a i * Numerics.em t i j * a j
  rw [h i (mem_range.1 p), h j (mem_range.1 q)]; /-> ⊢ Numerics.em t i j * (a i * a j) = a i * Numerics.em t i j * a j -/ ring
lemma QF_n (h : psd n f) (x) : 0 ≤ QF n x f := h x
end
def SS (z : ℕ → ℝ) (t) := QF (fb t) (fun a => z (fv (bo t+a))) (Numerics.em t)
lemma SS_o (z : ℕ → ℝ) (t) : QF (fm t) (fun i => z (fv (fo t+i))) (fun i j => Numerics.em t (ow t i) (ow t j)) = SS z t := QF_e fun k l => by
  --> ⊢ (LN (fm t) (fun i => z (fv (fo t + i))) fun i => ↑(ind (ow t i) k)) = z (fv (bo t + k))
  have e (i) : ow t i = k ↔ i = fe t+k := by unfold ow; /-> ⊢ (if i < fe t then fb t else i - fe t) = k ↔ i = fe t + k -/ split_ifs <;> omega
  simp [LN, ind, e, fm, l, bo, add_assoc]
def FC (z : ℕ → ℝ) (c d e) := (∑ k ∈ range 8, z (slot c d e k))/8
def LF (z : ℕ → ℝ) (c) := kap c*∑ d : Fin 3, rt (FC z c d 0) (FC z c d 1) (z c)+hh c^3*(1/HM c-lam c)*z c^2
def LG (z : ℕ → ℝ) (c) := LF z c+2*hh c^3*z c*∑ k ∈ range nk, ak k c*z (nv+k)
lemma SS_l (F : Facts) (z) {c} (l : c < nc) : SS z c ≤ LG z c := by
  obtain ⟨-,-,a,b,s,p⟩ := fa11 F c l
  --> a : cnt (fo c) (fm c) c = 1;  b : ∀ k < nk, cnt (fo c) (fm c) (nv + k) = 1
  --> s : ∀ d < 3, ∀ e < 2, ∀ k < 8, cnt (fo c) (fm c) (slot c d e k) = 1
  --> p : psd (fm c) fun i j => lf c (fv (fo c + i)) (fv (fo c + j)) - Numerics.em c (ow c i) (ow c j)
  have q := QF_n p fun i => z (fv (fo c+i))
  --> q : 0 ≤ QF (fm c) (fun i => z (fv (fo c + i))) fun i j => lf c (fv (fo c + i)) (fv (fo c + j)) - Numerics.em c (ow c i) (ow c j)
  have f (d : Fin 3) (e) (h : e < 2) : LN (fm c) (fun i => z (fv (fo c+i))) (fun i => fc c d e (fv (fo c+i))) = FC z c d e := by
    simp only [fc, Nat.cast_sum, LN_d, LN_S, FC]; congr 1
    --> ⊢ (∑ k ∈ range 8, LN (fm c) (fun i => z (fv (fo c + i))) fun i => ↑(ind (fv (fo c + i)) (slot c (↑d) e k))) = ∑ k ∈ range 8, z (slot c (↑d) e k)
    exact sum_congr rfl fun k m => LN_c z (s d d.2 e h k (mem_range.1 m))
  simp only [QF_s, SS_o, lf, QF_a, QF_m, QF_S, QF_p, LN_a, LN_s, LN_m, LN_S, LN_c z a] at q
  rw [sum_congr rfl fun k m => congrArg (ak k c*·) (LN_c z (b k (mem_range.1 m))), Finset.sum_range (n := 3)] at q
  simp only [f _ 0 two_pos, f _ 1 one_lt_two] at q
  --> q : 0 ≤ kap c * ∑ x, ((FC z c (↑x) 1 - FC z c (↑x) 0) * (FC z c (↑x) 1 - FC z c (↑x) 0) + 3 * ((FC z c (↑x) 0 + FC z c (↑x) 1 - 2 * z c) * (FC z c (↑x) 0 + FC z c (↑x) 1 - 2 * z c))) + hh c ^ 3 * (z c * ((1 / HM c - lam c) * z c + 2 * ∑ k ∈ range nk, ak k c * z (nv + k))) - SS z c
  simp only [LG, LF, rt, pow_two]; generalize 1/HM c = w at *; /-> w : ℝ;  q : 0 ≤ … + hh c ^ 3 * (z c * ((w - lam c) * z c + …)) - SS z c  ⊢ SS z c ≤ kap c * ∑ d, ((FC z c (↑d) 1 - FC z c (↑d) 0) * (FC z c (↑d) 1 - FC z c (↑d) 0) + 3 * ((FC z c (↑d) 0 + FC z c (↑d) 1 - 2 * z c) * (FC z c (↑d) 0 + FC z c (↑d) 1 - 2 * z c))) + hh c ^ 3 * (w - lam c) * (z c * z c) + 2 * hh c ^ 3 * z c * ∑ k ∈ range nk, ak k c * z (nv + k) -/ linarith
lemma SS_t (F : Facts) (z t) (l : t < root+1) : SS z t ≤ ∑ c ∈ range (rg t 1), LG z c-∑ c ∈ range (rg t 0), LG z c := by
  induction t using Nat.strong_induction_on with | _ t ih => ?_
  --> ih : ∀ m < t, m < root + 1 → SS z m ≤ ∑ c ∈ range (rg m 1), LG z c - ∑ c ∈ range (rg m 0), LG z c
  obtain h|⟨a,b,c,h,p⟩ := fa13 F t l
  --> h : t < nc
  · obtain ⟨a,b,-⟩ := fa11 F t h
    --> a : rg t 0 = t;  b : rg t 1 = t + 1
    rw [a, b, sum_range_succ]; /-> ⊢ SS z t ≤ ∑ x ∈ range t, LG z x + LG z t - ∑ c ∈ range t, LG z c -/ linarith [SS_l F z h]
  --> a : rg t 0 = rg (ch t 0) 0;  b : rg (ch t 0) 1 = rg (ch t 1) 0;  c : rg t 1 = rg (ch t 1) 1
  --> h : ∀ s < 2, ch t s < t ∧ ∀ a < fb (ch t s), cnt (fo t) (fm t) (fv (bo (ch t s) + a)) = 1 ∧ ∀ i < fm t, ind (iv s (fo t + i)) a = ind (fv (fo t + i)) (fv (bo (ch t s) + a))
  --> p : psd (fm t) fun i j => Numerics.em (ch t 0) (iv 0 (fo t + i)) (iv 0 (fo t + j)) + Numerics.em (ch t 1) (iv 1 (fo t + i)) (iv 1 (fo t + j)) - Numerics.em t (ow t i) (ow t j)
  have q := QF_n p fun i => z (fv (fo t+i))
  --> q : 0 ≤ QF (fm t) (fun i => z (fv (fo t + i))) fun i j => Numerics.em (ch t 0) (iv 0 (fo t + i)) (iv 0 (fo t + j)) + Numerics.em (ch t 1) (iv 1 (fo t + i)) (iv 1 (fo t + j)) - Numerics.em t (ow t i) (ow t j)
  simp only [QF_s, QF_a, SS_o] at q
  --> q : 0 ≤ ((QF (fm t) (fun i => z (fv (fo t + i))) fun i j => …) + QF (fm t) (fun i => z (fv (fo t + i))) fun i j => …) - SS z t
  have e (s) (m : s < 2) : QF (fm t) (fun i => z (fv (fo t+i))) (fun i j => Numerics.em (ch t s) (iv s (fo t+i)) (iv s (fo t+j))) = SS z (ch t s) := QF_e fun k n => by
    --> s : ℕ;  m : s < 2;  k : ℕ;  n : k < fb (ch t s)
    --> ⊢ (LN (fm t) (fun i => z (fv (fo t + i))) fun i => ↑(ind (iv s (fo t + i)) k)) = z (fv (bo (ch t s) + k))
    obtain ⟨u,v⟩ := (h s m).2 k n
    --> u : cnt (fo t) (fm t) (fv (bo (ch t s) + k)) = 1
    --> v : ∀ i < fm t, ind (iv s (fo t + i)) k = ind (fv (fo t + i)) (fv (bo (ch t s) + k))
    exact (sum_congr rfl fun i w => by simp only [v i (mem_range.1 w)]).trans (LN_c z u)
  have i (s m) := (e s m).trans_le (ih _ (h s m).1 ((h s m).1.trans l))
  --> i : ∀ s < 2, (QF (fm t) (fun i => z (fv (fo t + i))) fun i j => Numerics.em (ch t s) (iv s (fo t + i)) (iv s (fo t + j))) ≤ ∑ c ∈ range (rg (ch t s) 1), LG z c - ∑ c ∈ range (rg (ch t s) 0), LG z c
  have j := i 0 two_pos
  --> j : (QF (fm t) (fun i => z (fv (fo t + i))) fun i j => Numerics.em (ch t 0) (iv 0 (fo t + i)) (iv 0 (fo t + j))) ≤ ∑ c ∈ range (rg (ch t 0) 1), LG z c - ∑ c ∈ range (rg (ch t 0) 0), LG z c
  rw [b] at j; rw [a, c]; /-> j : … ≤ ∑ c ∈ range (rg (ch t 1) 0), LG z c - ∑ c ∈ range (rg (ch t 0) 0), LG z c  ⊢ SS z t ≤ ∑ c ∈ range (rg (ch t 1) 1), LG z c - ∑ c ∈ range (rg (ch t 0) 0), LG z c -/ linarith [i 1 one_lt_two]
lemma front (F : Facts) (b : ℕ → ℝ) : ∃ z : ℕ → ℝ, (∀ v < nv, z v = b v) ∧ ∑ k ∈ range nk, z (nv+k)^2 ≤ ∑ c ∈ range nc, LG z c := by
  let w (k i) := if fv (bo root+i) < nv then cm k i else 0
  obtain ⟨z,u,v⟩ : ∃ z : ℕ → ℝ, (∀ v < nv, z v = b v) ∧ ∀ k, z (nv+k) = LN (fb root) (fun i => b (fv (bo root+i))) (w k) :=
    ⟨fun v => if v < nv then b v else LN (fb root) (fun i => b (fv (bo root+i))) (w (v-nv)), fun v h => if_pos h, by simp⟩
  obtain ⟨r,s,c,p⟩ := fa12 F
  --> r : rg root 0 = 0;  s : rg root 1 = nc;  c : ∀ k < nk, cnt (bo root) (fb root) (nv + k) = 1
  --> p : psd (fb root) fun i j => XX (pos root i j) + ∑ k ∈ range nk, (1000000 * (rr k i * rr k j) - ↑(ind (fv (bo root + i)) (nv + k)) * ↑(ind (fv (bo root + j)) (nv + k)))
  have q := QF_n p fun i => z (fv (bo root+i))
  --> q : 0 ≤ QF (fb root) (fun i => z (fv (bo root + i))) fun i j => XX (pos root i j) + ∑ k ∈ range nk, (1000000 * (rr k i * rr k j) - ↑(ind (fv (bo root + i)) (nv + k)) * ↑(ind (fv (bo root + j)) (nv + k)))
  have t := SS_t F z root (by omega)
  --> t : SS z root ≤ ∑ c ∈ range (rg root 1), LG z c - ∑ c ∈ range (rg root 0), LG z c
  have e : QF (fb root) (fun i => z (fv (bo root+i))) (fun i j => XX (pos root i j)) = SS z root := sum_congr rfl fun i m => sum_congr rfl fun j n => by simp [Numerics.em, mem_range.1 m, mem_range.1 n]
  simp only [QF_a, e, QF_S, QF_s, QF_m, QF_p] at q
  --> q : 0 ≤ SS z root + ∑ x ∈ range nk, (1000000 * (LN (fb root) (fun i => z (fv (bo root + i))) (rr x) * LN (fb root) (fun i => z (fv (bo root + i))) (rr x)) - (LN (fb root) (fun i => z (fv (bo root + i))) fun i => ↑(ind (fv (bo root + i)) (nv + x))) * LN (fb root) (fun i => z (fv (bo root + i))) fun i => ↑(ind (fv (bo root + i)) (nv + x)))
  rw [sum_congr rfl (g := fun k => -z (nv+k)^2), sum_neg_distrib] at q
  --> q : 0 ≤ SS z root + -∑ x ∈ range nk, z (nv + x) ^ 2
  · rw [r, s, sum_range_zero] at t; /-> t : SS z root ≤ ∑ c ∈ range nc, LG z c - 0 -/ exact ⟨z, u, by linarith⟩
  --> ⊢ ∀ x ∈ range nk, (1000000 * (LN (fb root) (fun i => z (fv (bo root + i))) (rr x) * LN (fb root) (fun i => z (fv (bo root + i))) (rr x)) - (LN (fb root) (fun i => z (fv (bo root + i))) fun i => ↑(ind (fv (bo root + i)) (nv + x))) * LN (fb root) (fun i => z (fv (bo root + i))) fun i => ↑(ind (fv (bo root + i)) (nv + x))) = -z (nv + x) ^ 2
  intro k m
  --> k : ℕ;  m : k ∈ range nk
  --> ⊢ (1000000 * (LN (fb root) (fun i => z (fv (bo root + i))) (rr k) * LN (fb root) (fun i => z (fv (bo root + i))) (rr k)) - (LN (fb root) (fun i => z (fv (bo root + i))) fun i => ↑(ind (fv (bo root + i)) (nv + k))) * LN (fb root) (fun i => z (fv (bo root + i))) fun i => ↑(ind (fv (bo root + i)) (nv + k))) = -z (nv + k) ^ 2
  have : LN (fb root) (fun i => z (fv (bo root+i))) (w k) = z (nv+k) := by
    rw [v]; refine sum_congr rfl fun i _ => ?_
    --> i : ℕ;  x✝ : i ∈ range (fb root)
    --> ⊢ (fun i => z (fv (bo root + i))) i * w k i = (fun i => b (fv (bo root + i))) i * w k i
    simp only [w]; split_ifs with h; rw [u _ h]; /-> h : ¬fv (bo root + i) < nv  ⊢ z (fv (bo root + i)) * 0 = b (fv (bo root + i)) * 0 -/ simp
  simp only [w] at this
  --> this : (LN (fb root) (fun i => z (fv (bo root + i))) fun i => if fv (bo root + i) < nv then cm k i else 0) = z (nv + k)
  unfold rr; simp only [LN_s, LN_c z (c k (mem_range.1 m)), this]; /-> ⊢ 1000000 * ((z (nv + k) - z (nv + k)) * (z (nv + k) - z (nv + k))) - z (nv + k) * z (nv + k) = -z (nv + k) ^ 2 -/ ring
def CB (o : Space) (h : ℝ) := (fun x => h⁻¹•(x-o)) ⁻¹' UC
lemma CB_m (o h) : MeasurableSet (CB o h) := (UC_o.preimage (by fun_prop)).measurableSet
lemma CB_e {o h x} (p : 0 < h) : x ∈ CB o h ↔ ∀ d, o d < x d ∧ x d < o d+h := by
  simp [CB, UC, p, inv_mul_lt_iff₀ p, sub_lt_iff_lt_add']
lemma CB_i (o) {h} (p : 0 < h) (f : Space → ℝ) : ∫ x in CB o h, f x = h^3*AV fun p => f (o+h•p) := by
  have := Measure.integral_comp_inv_smul_of_nonneg volume (UC.indicator fun p => f (o+h•p)) p.le
  --> this : ∫ (x : Space), UC.indicator (fun p => f (o + h • p)) (h⁻¹ • x) = h ^ Module.finrank ℝ Space • ∫ (x : Space), UC.indicator (fun p => f (o + h • p)) x
  rw [integral_indicator UC_o.measurableSet, finrank_euclideanSpace_fin, ← integral_sub_right_eq_self _ o] at this
  --> this : ∫ (x : Space), UC.indicator (fun p => f (o + h • p)) (h⁻¹ • (x - o)) ∂volume = h ^ 3 • ∫ (x : Space) in UC, f (o + h • x) ∂volume
  refine Eq.trans ?_ this
  --> ⊢ ∫ (x : Space) in CB o h, f x = ∫ (x : Space), UC.indicator (fun p => f (o + h • p)) (h⁻¹ • (x - o)) ∂volume
  rw [← integral_indicator (CB_m _ _)]; congr 1; funext x
  --> x : Space  ⊢ (CB o h).indicator f x = UC.indicator (fun p => f (o + h • p)) (h⁻¹ • (x - o))
  by_cases m : h⁻¹•(x-o) ∈ UC <;> simp [CB, m, p.ne']
lemma CB_v (o) {h} (p : 0 < h) : volume (CB o h) = .ofReal (h^3) := by
  have : (volume (CB o h)).toReal = h^3 := by simpa [AV_k, Measure.real] using CB_i o p fun _ => 1
  rw [← this, ENNReal.ofReal_toReal]; intro e; rw [e] at this; /-> this : ⊤.toReal = h ^ 3;  e : volume (CB o h) = ⊤  ⊢ False -/ exact (pow_pos p 3).ne this
abbrev CE (c) := CB (LO c) (hh c)
def UN := ⋃ c ∈ range nc, CE c
lemma UN_m : MeasurableSet UN := Finset.measurableSet_biUnion _ fun _ _ => CB_m _ _
def Out (x : Space) := ∃ d, 64 < |x d|
def PW (f : ℕ → Space → ℝ) (x : Space) := ∑ c ∈ range nc, (CE c).indicator (fun x => f c ((hh c)⁻¹•(x-LO c))) x
lemma PW_o (f) {x} (h : x ∉ UN) : PW f x = 0 := sum_eq_zero fun c m => Set.indicator_of_notMem (fun k => h (Set.mem_iUnion₂.2 ⟨c,m,k⟩)) _
lemma BM_a {f g : Space → ℝ} : BM f → BM g → BM fun x => f x+g x := fun ⟨a,C,b⟩ ⟨c,E,d⟩ => ⟨a.add c, C+E, fun x => (abs_add_le _ _).trans (add_le_add (b x) (d x))⟩
lemma BM_k (c) : BM fun _ : Space => c := ⟨measurable_const, _, fun _ => le_rfl⟩
lemma PW_b {f : ℕ → Space → ℝ} (h : ∀ c, Continuous (f c)) : BM (PW f) := by
  unfold PW; induction nc with
  --> ⊢ BM fun x => ∑ c ∈ range 0, (CE c).indicator (fun x => f c ((hh c)⁻¹ • (x - LO c))) x
  | zero => exact BM_k 0
  | succ c i =>
    --> c : ℕ;  i : BM fun x => ∑ c ∈ range c, (CE c).indicator (fun x => f c ((hh c)⁻¹ • (x - LO c))) x
    --> ⊢ BM fun x => ∑ c ∈ range (c + 1), (CE c).indicator (fun x => f c ((hh c)⁻¹ • (x - LO c))) x
    simp only [sum_range_succ]
    --> ⊢ BM fun x => ∑ c ∈ range c, … + (CE c).indicator (fun x => f c ((hh c)⁻¹ • (x - LO c))) x
    obtain ⟨C,b⟩ := (isCompact_closedBall 0 2).exists_bound_of_continuousOn (h c).continuousOn
    --> C : ℝ;  b : ∀ x ∈ Metric.closedBall 0 2, ‖f c x‖ ≤ C
    refine BM_a i ⟨((h c).measurable.comp (by fun_prop)).indicator (CB_m _ _), |C|, fun x => ?_⟩
    --> x : Space  ⊢ |(CE c).indicator (fun x => f c ((hh c)⁻¹ • (x - LO c))) x| ≤ |C|
    by_cases m : x ∈ CE c
    --> m : x ∈ CE c
    · rw [Set.indicator_of_mem m]; /-> ⊢ |f c ((hh c)⁻¹ • (x - LO c))| ≤ |C| -/ exact (b _ (UC_b m)).trans (le_abs_self _)
    --> m : x ∉ CE c
    · simp [m]
def WW (x) := PW (fun c p => WC c p-(16/59-II)) x+(16/59-II)
def AK (k) := PW fun c _ => ak k c
lemma WW_b : BM WW := BM_a (PW_b (by fun_prop)) (BM_k _)
lemma AK_b (k) : BM (AK k) := PW_b (by fun_prop)
lemma ZZ_nn (a) : 0 ≤ ZZ a := by fin_cases a <;> simp [ZZ]
lemma ZZ_sum : ∑ a, ZZ a = 16 := by simp [ZZ, Fin.sum_univ_succ]; /-> ⊢ 3 + (7 + (4 + (1 + 1))) = 16 -/ norm_num
lemma VC_o {x} : Out x → VC x ≤ 16/59 := fun ⟨d,h⟩ => by
  --> ⊢ VC x ≤ 16 / 59
  rw [← ZZ_sum, sum_div]; refine sum_le_sum fun a _ => ?_
  --> a : Fin 5;  x✝ : a ∈ univ  ⊢ ZZ a * (1 / max ‖x - RR a‖ (1 / 16000)) ≤ ZZ a / 59
  have r : |RR a d| ≤ 5 := by fin_cases a <;> fin_cases d <;> simp [RR] <;> norm_num [abs_le]
  have n : |x d-RR a d| ≤ ‖x-RR a‖ := PiLp.norm_apply_le (x-RR a) d
  rw [mul_one_div]; /-> ⊢ ZZ a / max ‖x - RR a‖ (1 / 16000) ≤ ZZ a / 59 -/ exact div_le_div_of_nonneg_left (ZZ_nn a) (by norm_num) (le_max_of_le_left (by linarith [abs_sub_abs_le_abs_sub (x d) (RR a d)]))
lemma T_ci {f u : Space → ℝ} (t : T u) (c : Continuous f) : Integrable fun x => f x*u x := (c.mul t.c).integrable_of_hasCompactSupport t.2.mul_left
lemma VC_h {u} (t : T u) : ∫ x, VV x*u x^2 ≤ (∫ x, VC x*u x^2)+16*((∫ x, G1 u x)/16000) := by
  have i (a) : Integrable fun x => 1/max ‖x-RR a‖ (1/16000)*u x^2 := T_ci t.sq (continuous_const.div (by fun_prop) fun x => by positivity)
  have j (a) := cint1 t.sq (RR a)
  --> j : ∀ (a : Fin 5), Integrable (fun x => ‖x - RR a‖⁻¹ * u x ^ 2) volume
  simp only [VV, VC, ← ZZ_sum, sum_mul, mul_assoc]
  --> ⊢ ∫ (x : Space), ∑ x_1, ZZ x_1 * (‖x - RR x_1‖⁻¹ * u x ^ 2) ≤ (∫ (x : Space), ∑ x_1, ZZ x_1 * (1 / max ‖x - RR x_1‖ (1 / 16000) * u x ^ 2)) + ∑ i, ZZ i * ((∫ (x : Space), G1 u x) / 16000)
  rw [integral_finset_sum _ fun a _ => (j a).const_mul _, integral_finset_sum _ fun a _ => (i a).const_mul _, ← sum_add_distrib]
  --> ⊢ ∑ i, ∫ (a : Space), ZZ i * (‖a - RR i‖⁻¹ * u a ^ 2) ≤ ∑ x, ((∫ (a : Space), ZZ x * (1 / max ‖a - RR x‖ (1 / 16000) * u a ^ 2)) + ZZ x * ((∫ (x : Space), G1 u x) / 16000))
  refine sum_le_sum fun a _ => ?_
  --> a : Fin 5;  x✝ : a ∈ univ
  --> ⊢ ∫ (a_1 : Space), ZZ a * (‖a_1 - RR a‖⁻¹ * u a_1 ^ 2) ≤ (∫ (a_1 : Space), ZZ a * (1 / max ‖a_1 - RR a‖ (1 / 16000) * u a_1 ^ 2)) + ZZ a * ((∫ (x : Space), G1 u x) / 16000)
  rw [integral_const_mul, integral_const_mul, ← mul_add]; refine mul_le_mul_of_nonneg_left ?_ (ZZ_nn a)
  --> ⊢ ∫ (a_1 : Space), ‖a_1 - RR a‖⁻¹ * u a_1 ^ 2 ≤ (∫ (a_1 : Space), 1 / max ‖a_1 - RR a‖ (1 / 16000) * u a_1 ^ 2) + (∫ (x : Space), G1 u x) / 16000
  have h := hardy t (RR a) (c := 16000) (by norm_num)
  --> h : 16000 * ∫ (x : Space), max (‖x - RR a‖⁻¹ - 16000) 0 * u x ^ 2 ≤ ∫ (x : Space), G1 u x
  rw [(integral_congr_ae _).trans (integral_sub (j a) (i a))] at h
  --> h : 16000 * ((∫ (a_1 : Space), ‖a_1 - RR a‖⁻¹ * u a_1 ^ 2) - ∫ (a_1 : Space), 1 / max ‖a_1 - RR a‖ (1 / 16000) * u a_1 ^ 2) ≤ ∫ (x : Space), G1 u x
  · linarith
  --> ⊢ (fun x => max (‖x - RR a‖⁻¹ - 16000) 0 * u x ^ 2) =ᵐ[volume] fun a_1 => ‖a_1 - RR a‖⁻¹ * u a_1 ^ 2 - …
  filter_upwards [Measure.ae_ne volume (RR a)] with x n
  --> x : Space;  n : x ≠ RR a
  --> ⊢ max (‖x - RR a‖⁻¹ - 16000) 0 * u x ^ 2 = ‖x - RR a‖⁻¹ * u x ^ 2 - 1 / max ‖x - RR a‖ (1 / 16000) * u x ^ 2
  have p := norm_pos_iff.2 (sub_ne_zero.2 n)
  --> p : 0 < ‖x - RR a‖
  rcases le_total ‖x-RR a‖ (1/16000) with l|l
  --> l : ‖x - RR a‖ ≤ 1 / 16000
  · have := inv_anti₀ p l
    --> this : (1 / 16000)⁻¹ ≤ ‖x - RR a‖⁻¹
    rw [max_eq_right l, max_eq_left (by simpa using this)]; /-> ⊢ (‖x - RR a‖⁻¹ - 16000) * u x ^ 2 = ‖x - RR a‖⁻¹ * u x ^ 2 - 1 / (1 / 16000) * u x ^ 2 -/ ring
  --> l : 1 / 16000 ≤ ‖x - RR a‖
  · have := inv_anti₀ (by norm_num) l
    --> this : ‖x - RR a‖⁻¹ ≤ (1 / 16000)⁻¹
    rw [max_eq_left l, max_eq_right (by simpa using this)]; /-> ⊢ 0 * u x ^ 2 = ‖x - RR a‖⁻¹ * u x ^ 2 - 1 / ‖x - RR a‖ * u x ^ 2 -/ ring
section
variable (F : Facts)
include F
lemma hh_p {c} (l : c < nc) : 0 < hh c := by have := (fa1 F c l 0 (by omega)).2.2; unfold hh; /-> this : 0 < bx c 3  ⊢ 0 < ↑(bx c 3) / 256 -/ positivity
lemma CE_d {c e} (l : c < nc) (m : e < nc) (n : c ≠ e) : Disjoint (CE c) (CE e) := by
  wlog w : e < c generalizing c e
  --> this : ∀ {c e : ℕ}, c < nc → e < nc → c ≠ e → e < c → Disjoint (CE c) (CE e);  w : ¬e < c
  · exact (this m l n.symm (by omega)).symm
  --> w : e < c
  refine Set.disjoint_left.2 fun x a b => ?_
  --> x : Space;  a : x ∈ CE c;  b : x ∈ CE e  ⊢ False
  rw [CB_e (hh_p F l)] at a; rw [CB_e (hh_p F m)] at b
  --> a : ∀ (d : Fin 3), (LO c).ofLp d < x.ofLp d ∧ x.ofLp d < (LO c).ofLp d + hh c
  --> b : ∀ (d : Fin 3), (LO e).ofLp d < x.ofLp d ∧ x.ofLp d < (LO e).ofLp d + hh e
  simp only [LO_a, lo, hh] at a b
  --> a : ∀ (d : Fin 3), ↑(bx c ↑d) / 256 - 64 < x.ofLp d ∧ x.ofLp d < ↑(bx c ↑d) / 256 - 64 + ↑(bx c 3) / 256
  --> b : ∀ (d : Fin 3), ↑(bx e ↑d) / 256 - 64 < x.ofLp d ∧ x.ofLp d < ↑(bx e ↑d) / 256 - 64 + ↑(bx e 3) / 256
  have k (d : Fin 3) : Numerics.sep c e d ≠ 0 := by
    have : bx e d < bx c d+bx c 3 ∧ bx c d < bx e d+bx e 3 := by rify; /-> ⊢ ↑(bx e ↑d) < ↑(bx c ↑d) + ↑(bx c 3) ∧ ↑(bx c ↑d) < ↑(bx e ↑d) + ↑(bx e 3) -/ constructor <;> linarith [a d, b d]
    unfold Numerics.sep; /-> ⊢ min (bx c ↑d + bx c 3 - bx e ↑d) (bx e ↑d + bx e 3 - bx c ↑d) ≠ 0 -/ omega
  exact (fa2 F c l e w).elim (k 0) (·.elim (k 1) (k 2))
lemma CE_p : Set.PairwiseDisjoint (range nc : Set ℕ) CE := fun c l e m n => CE_d F (mem_range.1 l) (mem_range.1 m) n
lemma UN_i {f : Space → ℝ} (i : Integrable f) : ∫ x in UN, f x = ∑ c ∈ range nc, hh c^3*AV fun p => f (LO c+hh c•p) := by
  rw [UN, integral_biUnion_finset _ (fun _ _ => CB_m _ _) (CE_p F) fun _ _ => i.integrableOn]
  --> ⊢ ∑ i ∈ range nc, ∫ (x : Space) in CB (LO i) (hh i), f x ∂volume = …
  exact sum_congr rfl fun c m => CB_i _ (hh_p F (mem_range.1 m)) _
lemma cover : ∀ᵐ x, x ∉ UN → Out x := by
  have p : (0:ℝ) < 128 := by norm_num
  have q (d) : pt (-64) (-64) (-64) d = -64 := by fin_cases d <;> rfl
  have e : UN =ᵐ[volume] CB (pt (-64) (-64) (-64)) 128 := by
    refine ae_eq_of_subset_of_measure_ge (Set.iUnion₂_subset fun c m x h => ?_) ?_ UN_m.nullMeasurableSet (by rw [CB_v _ p]; /-> ⊢ ENNReal.ofReal (128 ^ 3) ≠ ⊤ -/ exact ENNReal.ofReal_ne_top)
    --> c : ℕ;  m : c ∈ range nc;  x : Space;  h : x ∈ CE c  ⊢ x ∈ CB (pt (-64) (-64) (-64)) 128
    · refine (CB_e p).2 fun d => ?_
      --> d : Fin 3
      --> ⊢ (pt (-64) (-64) (-64)).ofLp d < x.ofLp d ∧ x.ofLp d < (pt (-64) (-64) (-64)).ofLp d + 128
      have a := (CB_e (hh_p F (mem_range.1 m))).1 h d
      --> a : (LO c).ofLp d < x.ofLp d ∧ x.ofLp d < (LO c).ofLp d + hh c
      have b := (fa1 F c (mem_range.1 m) d d.2).1
      --> b : bx c ↑d + bx c 3 ≤ 32768
      simp only [LO_a, lo, hh] at a; rify at b; rw [q]; /-> a : ↑(bx c ↑d) / 256 - 64 < x.ofLp d ∧ x.ofLp d < ↑(bx c ↑d) / 256 - 64 + ↑(bx c 3) / 256;  b : ↑(bx c ↑d) + ↑(bx c 3) ≤ 32768  ⊢ -64 < x.ofLp d ∧ x.ofLp d < -64 + 128 -/ constructor <;> linarith [(bx c d).cast_nonneg (α := ℝ)]
    --> ⊢ volume (CB (pt (-64) (-64) (-64)) 128) ≤ volume UN
    · rw [CB_v _ p, UN, measure_biUnion_finset (CE_p F) fun _ _ => CB_m _ _, sum_congr rfl fun c m => CB_v _ (hh_p F (mem_range.1 m)), ← ENNReal.ofReal_sum_of_nonneg fun c m => (pow_pos (hh_p F (mem_range.1 m)) 3).le]
      --> ⊢ ENNReal.ofReal (128 ^ 3) ≤ ENNReal.ofReal (∑ i ∈ range nc, hh i ^ 3)
      apply ENNReal.ofReal_le_ofReal
      --> ⊢ 128 ^ 3 ≤ ∑ i ∈ range nc, hh i ^ 3
      have a := fa3 F
      --> a : ∑ c ∈ range nc, bx c 3 ^ 3 = 35184372088832
      rify at a; simp only [hh, div_pow, ← sum_div, a]; /-> a : ∑ x ∈ range nc, ↑(bx x 3) ^ 3 = 35184372088832  ⊢ 128 ^ 3 ≤ 35184372088832 / 256 ^ 3 -/ norm_num
  have n (t : ℝ) : ∀ᵐ x : Space, ∀ d, x d ≠ t := ae_all_iff.2 fun d => (PiLp.volume_preserving_ofLp (Fin 3)).quasiMeasurePreserving.ae (Measure.ae_eval_ne (fun _ => volume) d t)
  filter_upwards [e.mem_iff, n 64, n (-64)] with x e a b h
  --> x : Space;  e : x ∈ UN ↔ x ∈ CB (pt (-64) (-64) (-64)) 128;  a : ∀ (d : Fin 3), x.ofLp d ≠ 64
  --> b : ∀ (d : Fin 3), x.ofLp d ≠ -64;  h : x ∉ UN
  rw [e, CB_e p, not_forall] at h
  --> h : ∃ x_1, ¬((pt (-64) (-64) (-64)).ofLp x_1 < x.ofLp x_1 ∧ x.ofLp x_1 < (pt (-64) (-64) (-64)).ofLp x_1 + 128)
  obtain ⟨d,h⟩ := h
  --> d : Fin 3
  --> h : ¬((pt (-64) (-64) (-64)).ofLp d < x.ofLp d ∧ x.ofLp d < (pt (-64) (-64) (-64)).ofLp d + 128)
  rw [q] at h; have a := a d; have b := b d; use d; by_contra k; have k := abs_le.1 (not_lt.1 k); /-> h : ¬(-64 < x.ofLp d ∧ x.ofLp d < -64 + 128);  a : x.ofLp d ≠ 64;  b : x.ofLp d ≠ -64;  k✝ : ¬64 < |x.ofLp d|;  k : -64 ≤ x.ofLp d ∧ x.ofLp d ≤ 64  ⊢ False -/ exact h ⟨k.1.lt_of_ne b.symm, by linarith [k.2.lt_of_ne a]⟩
lemma PW_c (f) {c p} (l : c < nc) (u : p ∈ UC) : PW f (LO c+hh c•p) = f c p := by
  have n := (hh_p F l).ne'
  --> n : hh c ≠ 0
  have m : LO c+hh c•p ∈ CE c := by simpa [CB, n]
  rw [PW, sum_eq_single_of_mem c (mem_range.2 l) fun e k n => Set.indicator_of_notMem (Set.disjoint_right.1 (CE_d F (mem_range.1 k) l n) m) _]
  --> ⊢ (CE c).indicator (fun x => f c ((hh c)⁻¹ • (x - LO c))) (LO c + hh c • p) = f c p
  simp [m, n]
lemma AK_i (k) : Integrable (AK k) := by unfold AK; /-> ⊢ Integrable (PW fun c x => ak k c) volume -/ exact integrable_finset_sum _ fun c m => (integrable_indicator_iff (CB_m _ _)).2 (integrableOn_const (by rw [CB_v _ (hh_p F (mem_range.1 m))]; /-> c : ℕ;  m : c ∈ range nc  ⊢ ENNReal.ofReal (hh c ^ 3) ≠ ⊤ -/ exact ENNReal.ofReal_ne_top))
omit F in
lemma AV_cg {f g : Space → ℝ} (h : ∀ p ∈ UC, f p = g p) : AV f = AV g := setIntegral_congr_fun UC_o.measurableSet h
lemma AK_e (k) {u : Space → ℝ} (i : Integrable fun x => AK k x*u x) : ∫ x, AK k x*u x = ∑ c ∈ range nc, hh c^3*(ak k c*AV fun p => u (LO c+hh c•p)) := by
  rw [← setIntegral_eq_integral_of_forall_compl_eq_zero (s := UN) fun x h => by simp [AK, PW_o _ h], UN_i F i]
  --> ⊢ (∑ c ∈ range nc, hh c ^ 3 * AV fun p => AK k (LO c + hh c • p) * u (LO c + hh c • p)) = …
  refine sum_congr rfl fun c m => ?_
  --> c : ℕ;  m : c ∈ range nc  ⊢ (hh c ^ 3 * …) = …
  congr 1; rw [← AV_m]; /-> ⊢ (AV fun p => AK k (LO c + hh c • p) * u (LO c + hh c • p)) = AV fun t => ak k c * u (LO c + hh c • t) -/ exact AV_cg fun p h => by rw [AK, PW_c F _ (mem_range.1 m) h]
lemma LF_le {u : Space → ℝ} (t : T u) {z : ℕ → ℝ} (h : ∀ v < nv, z v = BA u (fun d => lo v d) (fun d => bx v (d+3)/256)) {c} (l : c < nc) : AV (fun p => u (LO c+hh c•p)) = z c ∧ LF z c ≤ hh c^3*AV fun p => 0.499*G1 u (LO c+hh c•p)+UU c p*u (LO c+hh c•p)^2 := by
  have a : AV (fun p => u (LO c+hh c•p)) = z c := by
    rw [h c (l.trans_le (fa10 F).1)]; /-> ⊢ (AV fun p => u (LO c + hh c • p)) = BA u (fun d => lo c ↑d) fun d => ↑(bx c (↑d + 3)) / 256 -/ exact BA_e _ fun p d => by simp [(fa1 F c l d d.2).2.1, hh]
  have b (d : Fin 3) (e : ℕ) (m : e < 2) : FC z c d e = AV fun p => u (LO c+hh c•up d e p) := by
    have s (k n) (a : Fin 3) := (fa10 F).2 c l d d.2 e m k n a a.2
    --> s : ∀ k < 8, ∀ (a : Fin 3), slot c (↑d) e k < nv ∧ bx (slot c (↑d) e k) (↑a + 3) = fs c (↑d) e ↑a ∧ (fs c (↑d) e ↑a = fl c ↑d ↑a ∨ 2 * fs c (↑d) e ↑a = fl c ↑d ↑a) ∧ bx (slot c (↑d) e k) ↑a + fs c (↑d) e ↑a * bit k ↑a = (bx c ↑a + if ↑a = ↑d then bx c 3 * e else 0) + fl c ↑d ↑a * bit k ↑a
    rw [BA_e (a := fun a => lo c a+(if a = d then hh c*e else 0)) (h := fun a => fl c d a/256), BA_s t.c _ _ (fun a => fs c d e a/256), FC]
    --> ⊢ (∑ k ∈ range 8, z (slot c (↑d) e k)) / 8 = (∑ k ∈ range 8, BA u (fun d_1 => (lo c ↑d_1 + if d_1 = d then hh c * ↑e else 0) + (↑(fl c ↑d ↑d_1) / 256 - ↑(fs c (↑d) e ↑d_1) / 256) * ↑(bit k ↑d_1)) fun a => ↑(fs c (↑d) e ↑a) / 256) / 8
    · congr 1; refine sum_congr rfl fun k n => ?_
      --> k : ℕ;  n : k ∈ range 8  ⊢ z (slot c (↑d) e k) = …
      have s := s k (mem_range.1 n)
      --> s : ∀ (a : Fin 3), slot c (↑d) e k < nv ∧ bx (slot c (↑d) e k) (↑a + 3) = fs c (↑d) e ↑a ∧ (fs c (↑d) e ↑a = fl c ↑d ↑a ∨ 2 * fs c (↑d) e ↑a = fl c ↑d ↑a) ∧ bx (slot c (↑d) e k) ↑a + fs c (↑d) e ↑a * bit k ↑a = (bx c ↑a + if ↑a = ↑d then bx c 3 * e else 0) + fl c ↑d ↑a * bit k ↑a
      rw [h _ (s 0).1]; congr 1 <;> funext a
      --> a : Fin 3
      --> ⊢ lo (slot c (↑d) e k) ↑a = (lo c ↑a + if a = d then hh c * ↑e else 0) + (↑(fl c ↑d ↑a) / 256 - ↑(fs c (↑d) e ↑a) / 256) * ↑(bit k ↑a)
      · have := congrArg (Nat.cast (R := ℝ)) (s a).2.2.2
        --> this : ↑(bx (slot c (↑d) e k) ↑a + fs c (↑d) e ↑a * bit k ↑a) = ↑((bx c ↑a + if ↑a = ↑d then bx c 3 * e else 0) + fl c ↑d ↑a * bit k ↑a)
        simp only [Fin.val_inj] at this; push_cast at this; unfold lo hh; /-> this : ↑(bx (slot c (↑d) e k) ↑a) + ↑(fs c (↑d) e ↑a) * ↑(bit k ↑a) = (↑(bx c ↑a) + if a = d then ↑(bx c 3) * ↑e else 0) + ↑(fl c ↑d ↑a) * ↑(bit k ↑a)  ⊢ ↑(bx (slot c (↑d) e k) ↑a) / 256 - 64 = (↑(bx c ↑a) / 256 - 64 + if a = d then ↑(bx c 3) / 256 * ↑e else 0) + … -/ split_ifs at this ⊢ <;> linarith
      --> a : Fin 3  ⊢ ↑(bx (slot c (↑d) e k) (↑a + 3)) / 256 = ↑(fs c (↑d) e ↑a) / 256
      · rw [(s a).2.1]
    --> ⊢ ∀ (d_1 : Fin 3), ↑(fs c (↑d) e ↑d_1) / 256 = ↑(fl c ↑d ↑d_1) / 256 ∨ 2 * (↑(fs c (↑d) e ↑d_1) / 256) = ↑(fl c ↑d ↑d_1) / 256
    · intro a; /-> a : Fin 3  ⊢ ↑(fs c (↑d) e ↑a) / 256 = ↑(fl c ↑d ↑a) / 256 ∨ 2 * (↑(fs c (↑d) e ↑a) / 256) = ↑(fl c ↑d ↑a) / 256 -/ refine (s 0 (by omega) a).2.2.1.imp ?_ ?_ <;> intro h <;> rify at h <;> linarith
    --> ⊢ ∀ (p : Space) (d_1 : Fin 3), (LO c + hh c • up d (↑e) p).ofLp d_1 = (lo c ↑d_1 + if d_1 = d then hh c * ↑e else 0) + ↑(fl c ↑d ↑d_1) / 256 * p.ofLp d_1
    · intro p a; by_cases q : a = d
      --> p : Space;  a : Fin 3;  q : a = d
      --> ⊢ (LO c + hh c • up d (↑e) p).ofLp a = (lo c ↑a + if a = d then hh c * ↑e else 0) + ↑(fl c ↑d ↑a) / 256 * p.ofLp a
      · simp [q, fl]
      --> p : Space;  a : Fin 3;  q : ¬a = d
      --> ⊢ (LO c + hh c • up d (↑e) p).ofLp a = (lo c ↑a + if a = d then hh c * ↑e else 0) + ↑(fl c ↑d ↑a) / 256 * p.ofLp a
      · simp [q, fl, Fin.val_inj, up, ee, hh]
  obtain ⟨p,q,r⟩ := fa9 F c l
  --> p : 0 < HM c;  q : 0 ≤ lam c;  r : 0 ≤ kap c
  have k := harm_ok (hh_p F l) 5 0 1 one_pos (HM c) rfl p
  --> k : Cl (fun p => UU c (0 + 1 • p) + lam c) (HM c)
  simp only [zero_add, one_smul] at k
  --> k : Cl (fun p => UU c p + lam c) (HM c)
  use a
  --> ⊢ LF z c ≤ hh c ^ 3 * AV fun p => 0.499 * G1 u (LO c + hh c • p) + UU c p * u (LO c + hh c • p) ^ 2
  simp only [LF, b _ 0 two_pos, b _ 1 one_lt_two, ← a, Nat.cast_zero, Nat.cast_one]
  --> ⊢ kap c * ∑ x, rt (AV fun p => u (LO c + hh c • up x 0 p)) (AV fun p => u (LO c + hh c • up x 1 p)) (AV fun p => u (LO c + hh c • p)) + hh c ^ 3 * (1 / HM c - lam c) * (AV fun p => u (LO c + hh c • p)) ^ 2 ≤ …
  exact cellq t.1 (UU_c c) (LO c) k (hh_p F l) q p r
lemma ob_ok : OB II WW nk AK := fun u t => by
  --> ⊢ ∫ (x : Space), VV x * u x ^ 2 ≤ (((1 / 2 * ∫ (x : Space), G1 u x) + II * ∫ (x : Space), u x ^ 2) + ∫ (x : Space), WW x * u x ^ 2) + ∑ k ∈ range nk, (∫ (x : Space), AK k x * u x) ^ 2
  obtain ⟨z,h,f⟩ := front F fun v => BA u (fun d => lo v d) (fun d => bx v (d+3)/256)
  --> z : ℕ → ℝ;  h : ∀ v < nv, z v = BA u (fun d => lo v ↑d) fun d => ↑(bx v (↑d + 3)) / 256
  --> f : ∑ k ∈ range nk, z (nv + k) ^ 2 ≤ ∑ c ∈ range nc, LG z c
  have L (c) (m : c ∈ range nc) := LF_le F t h (mem_range.1 m)
  --> L : ∀ c ∈ range nc, (AV fun p => u (LO c + hh c • p)) = z c ∧ LF z c ≤ hh c ^ 3 * AV fun p => 0.499 * G1 u (LO c + hh c • p) + UU c p * u (LO c + hh c • p) ^ 2
  let J (x) := 0.499*G1 u x+II*u x^2+WW x*u x^2-VC x*u x^2
  have i1 := t.g1.i.const_mul 0.499
  --> i1 : Integrable (fun x => 0.499 * G1 u x) volume
  have i2 := t.sq.i.const_mul II
  --> i2 : Integrable (fun x => II * u x ^ 2) volume
  have i3 := WW_b.im t.sq.i
  --> i3 : Integrable (fun x => WW x * u x ^ 2) volume
  have i4 := T_ci t.sq VC_c
  --> i4 : Integrable (fun x => VC x * u x ^ 2) volume
  have i5 : Integrable fun x => 0.499*G1 u x+II*u x^2 := i1.add i2
  have i6 : Integrable fun x => 0.499*G1 u x+II*u x^2+WW x*u x^2 := i5.add i3
  have i : Integrable J := i6.sub i4
  have a : ∑ c ∈ range nc, LF z c ≤ ∫ x, J x := by
    rw [← integral_add_compl UN_m i, UN_i F i]
    --> ⊢ ∑ c ∈ range nc, LF z c ≤ (∑ c ∈ range nc, hh c ^ 3 * AV fun p => J (LO c + hh c • p)) + ∫ (x : Space) in UNᶜ, J x ∂volume
    refine le_add_of_le_of_nonneg (sum_le_sum fun c m => (L c m).2.trans_eq ?_) (setIntegral_nonneg_ae UN_m.compl ?_)
    --> c : ℕ;  m : c ∈ range nc
    --> ⊢ (hh c ^ 3 * AV fun p => 0.499 * G1 u (LO c + hh c • p) + UU c p * u (LO c + hh c • p) ^ 2) = …
    · congr 1; refine AV_cg fun p k => ?_
      --> p : Space;  k : p ∈ UC
      --> ⊢ 0.499 * G1 u (LO c + hh c • p) + UU c p * u (LO c + hh c • p) ^ 2 = J (LO c + hh c • p)
      simp only [J, UU, WW, PW_c F _ (mem_range.1 m) k]; /-> ⊢ 0.499 * G1 u (LO c + hh c • p) + (II + WC c p - VC (LO c + hh c • p)) * u (LO c + hh c • p) ^ 2 = 0.499 * G1 u (LO c + hh c • p) + II * u (LO c + hh c • p) ^ 2 + (WC c p - (16 / 59 - II) + (16 / 59 - II)) * u (LO c + hh c • p) ^ 2 - VC (LO c + hh c • p) * u (LO c + hh c • p) ^ 2 -/ ring
    --> ⊢ ∀ᵐ (x : Space), x ∈ UNᶜ → 0 ≤ J x
    · filter_upwards [cover F] with x a b
      --> x : Space;  a : x ∉ UN → Out x;  b : x ∈ UNᶜ
      have : 0 ≤ G1 u x := by unfold G1; /-> ⊢ 0 ≤ ∑ k, D (ee k) u x ^ 2 -/ positivity
      simp only [J, WW, PW_o _ b]; /-> ⊢ 0 ≤ 0.499 * G1 u x + II * u x ^ 2 + (0 + (16 / 59 - II)) * u x ^ 2 - VC x * u x ^ 2 -/ linarith [mul_le_mul_of_nonneg_right (VC_o (a b)) (sq_nonneg (u x))]
  simp only [J] at a
  --> a : ∑ c ∈ range nc, LF z c ≤ ∫ (x : Space), 0.499 * G1 u x + II * u x ^ 2 + WW x * u x ^ 2 - VC x * u x ^ 2
  rw [integral_sub i6 i4, integral_add i5 i3, integral_add i1 i2, integral_const_mul, integral_const_mul] at a
  --> a : ∑ c ∈ range nc, LF z c ≤ (((0.499 * ∫ (a : Space), G1 u a) + II * ∫ (a : Space), u a ^ 2) + ∫ (a : Space), WW a * u a ^ 2) - ∫ (a : Space), VC a * u a ^ 2
  have b := sum_le_sum (s := range nk) fun k _ => two_mul_le_add_sq (z (nv+k)) (∫ x, AK k x*u x)
  --> b : ∑ i ∈ range nk, 2 * z (nv + i) * ∫ (x : Space), AK i x * u x ≤ ∑ i ∈ range nk, (z (nv + i) ^ 2 + (∫ (x : Space), AK i x * u x) ^ 2)
  have e : ∑ k ∈ range nk, 2*z (nv+k)*(∫ x, AK k x*u x) = ∑ c ∈ range nc, 2*hh c^3*z c*∑ k ∈ range nk, ak k c*z (nv+k) := by
    simp only [fun k => AK_e F k ((AK_b k).im t.i), mul_sum]; rw [sum_comm]
    --> ⊢ ∑ y ∈ range nc, ∑ x ∈ range nk, 2 * z (nv + x) * (hh y ^ 3 * (ak x y * AV fun p => u (LO y + hh y • p))) = ∑ x ∈ range nc, ∑ i ∈ range nk, 2 * hh x ^ 3 * z x * (ak i x * z (nv + i))
    exact sum_congr rfl fun c m => sum_congr rfl fun k _ => by rw [(L c m).1]; /-> c : ℕ;  m : c ∈ range nc;  k : ℕ;  x✝ : k ∈ range nk  ⊢ 2 * z (nv + k) * (hh c ^ 3 * (ak k c * z c)) = 2 * hh c ^ 3 * z c * (ak k c * z (nv + k)) -/ ring
  simp only [LG, sum_add_distrib] at f b
  --> f : ∑ k ∈ range nk, z (nv + k) ^ 2 ≤ ∑ x ∈ range nc, LF z x + ∑ x ∈ range nc, 2 * hh x ^ 3 * z x * ∑ k ∈ range nk, ak k x * z (nv + k)
  --> b : … ≤ ∑ x ∈ range nk, z (nv + x) ^ 2 + ∑ x ∈ range nk, (∫ (x_1 : Space), AK x x_1 * u x_1) ^ 2
  linarith [VC_h t]
end
end EA

end
end
section
open MeasureTheory
noncomputable section
namespace EA
open Finset Filter Topology Numerics
lemma hat_e (j d x) : (hat j d x:ℝ) = HT (hx j d) (hx j 3) x := by
  have : (hat j d x:ℤ) = max (min ((x:ℤ)-hx j d) (hx j d+2*hx j 3-x)) 0 := by unfold hat; /-> ⊢ ↑(min (x - hx j d) (hx j d + 2 * hx j 3 - x)) = max (min (↑x - ↑(hx j d)) (↑(hx j d) + 2 * ↑(hx j 3) - ↑x)) 0 -/ omega
  unfold HT; /-> ⊢ ↑(hat j d x) = max (min (↑x - ↑(hx j d)) (↑(hx j d) + 2 * ↑(hx j 3) - ↑x)) 0 -/ exact_mod_cast this
lemma HT_z {a h t} (k : t ≤ a ∨ a+2*h ≤ t) : HT a h t = 0 := by unfold HT; /-> ⊢ max (min (t - a) (a + 2 * h - t)) 0 = 0 -/ grind
lemma HT_l {a h b s p : ℝ} (h0 : 0 ≤ s*p) (h1 : s*p ≤ s) (k : ∀ e : ℕ, e < 3 → b+s ≤ a+e*h ∨ a+e*h ≤ b) : HT a h (b+s*p) = lerp p (HT a h b) (HT a h (b+s)) := by
  obtain ⟨u,v,e⟩ : ∃ u v, ∀ t, b ≤ t → t ≤ b+s → HT a h t = u*t+v := by
    have x := k 0 (by omega); have y := k 1 (by omega); have z := k 2 (by omega)
    --> x : b + s ≤ a + ↑0 * h ∨ a + ↑0 * h ≤ b;  y : b + s ≤ a + ↑1 * h ∨ a + ↑1 * h ≤ b
    --> z : b + s ≤ a + ↑2 * h ∨ a + ↑2 * h ≤ b
    clear k h0 h1; push_cast at x y z; unfold HT
    --> z : b + s ≤ a + 2 * h ∨ a + 2 * h ≤ b;  x : b + s ≤ a + 0 * h ∨ a + 0 * h ≤ b
    --> y : b + s ≤ a + 1 * h ∨ a + 1 * h ≤ b
    --> ⊢ ∃ u v, ∀ (t : ℝ), b ≤ t → t ≤ b + s → max (min (t - a) (a + 2 * h - t)) 0 = u * t + v
    rcases x with x|x
    --> x : b + s ≤ a + 0 * h
    · use 0,0; /-> ⊢ ∀ (t : ℝ), b ≤ t → t ≤ b + s → max (min (t - a) (a + 2 * h - t)) 0 = 0 * t + 0 -/ grind
    --> x : a + 0 * h ≤ b
    rcases z.symm with z|z
    --> z : a + 2 * h ≤ b
    · use 0,0; grind
    --> z : b + s ≤ a + 2 * h
    rcases y with y|y
    --> y : b + s ≤ a + 1 * h
    · use 1,-a; /-> ⊢ ∀ (t : ℝ), b ≤ t → t ≤ b + s → max (min (t - a) (a + 2 * h - t)) 0 = 1 * t + -a -/ grind
    --> y : a + 1 * h ≤ b
    · use -1,a+2*h; /-> ⊢ ∀ (t : ℝ), b ≤ t → t ≤ b + s → max (min (t - a) (a + 2 * h - t)) 0 = -1 * t + (a + 2 * h) -/ grind
  rw [e, e, e, lerp] <;> linarith
lemma LI_cg {v w : ℕ → ℝ} {p} (u : p ∈ UC) (h : ∀ k < 8, v k = w k) : LI v p = LI w p := (LI_le u fun k l => (h k l).le).antisymm (LI_le u fun k l => (h k l).ge)
def NI (f : ℕ → ℝ) (c p) := LI (fun k => f (cn c k)) p
def Loc (x : Space) (c : ℕ) (p : Space) := c ≤ nc ∧ p ∈ UC ∧ (c < nc → x = LO c+hh c•p)
section
variable (F : Facts)
include F
lemma GG_c {c p} (l : c < nc) (u : p ∈ UC) : GG (LO c+hh c•p) = NI gr c p := by
  simp only [GG, NI, gr, LI_add, LI_k, LI_sum]; congr 1; refine sum_congr rfl fun j m => ?_
  --> j : ℕ;  m : j ∈ range nh
  --> ⊢ hco j * (HX j 0 (LO c + hh c • p) * HX j 1 (LO c + hh c • p) * HX j 2 (LO c + hh c • p)) = LI (fun k => hco j * ↑(hat j 0 (nx (cn c k) 0) * hat j 1 (nx (cn c k) 1) * hat j 2 (nx (cn c k) 2))) p
  let A (d : ℕ) (t : ℝ) := HT (hx j d) (hx j 3) (bx c d+bx c 3*t)
  have a (d) : HX j d (LO c+hh c•p) = A d (p d) := by simp only [HX, A]; congr 1; simp [lo, hh]; /-> ⊢ 256 * (↑(bx c ↑d) / 256 - 64 + ↑(bx c 3) / 256 * p.ofLp d + 64) = ↑(bx c ↑d) + ↑(bx c 3) * p.ofLp d -/ ring
  rw [show ∀ (b : ℝ) (v : ℕ → ℝ), LI (fun k => b*v k) p = b*LI v p from fun b v => by simp only [LI, lerp]; /-> b : ℝ;  v : ℕ → ℝ  ⊢ (long) -/ ring]
  --> ⊢ … = hco j * LI (fun k => …) p
  refine congrArg (hco j*·) ?_
  --> ⊢ … * HX j 2 (LO c + hh c • p) = …
  rw [LI_cg u (w := fun k => A 0 (bit k 0)*A 1 (bit k 1)*A 2 (bit k 2)) fun k n => by
    --> k : ℕ;  n : k < 8  ⊢ … = A 0 ↑(bit k 0) * A 1 ↑(bit k 1) * A 2 ↑(bit k 2)
    have e := (fa6 F c l k n).2.2
    --> e : ∀ d < 3, nx (cn c k) d = cx c k d
    simp [e 0, e 1, e 2, hat_e, cx, A], a, a, a]
  --> ⊢ A (↑0) (p.ofLp 0) * A (↑1) (p.ofLp 1) * A (↑2) (p.ofLp 2) = LI (fun k => A 0 ↑(bit k 0) * A 1 ↑(bit k 1) * A 2 ↑(bit k 2)) p
  have s := (bx c 3).cast_nonneg (α := ℝ)
  --> s : 0 ≤ ↑(bx c 3)
  have z (d : Fin 3) (h : ov j c d = 0) : A d (p d) = 0 ∧ A d 0 = 0 ∧ A d 1 = 0 := by
    have : bx c d+bx c 3 ≤ hx j d ∨ hx j d+2*hx j 3 ≤ bx c d := by unfold ov at h; /-> h : min (bx c ↑d + bx c 3 - hx j ↑d) (hx j ↑d + 2 * hx j 3 - bx c ↑d) = 0 -/ omega
    rify at this
    --> this : ↑(bx c ↑d) + ↑(bx c 3) ≤ ↑(hx j ↑d) ∨ ↑(hx j ↑d) + 2 * ↑(hx j 3) ≤ ↑(bx c ↑d)
    refine ⟨?_,?_,?_⟩ <;> refine HT_z (this.imp ?_ ?_) <;> intro h <;> nlinarith [u d]
  change A 0 _*A 1 _*A 2 _ = _
  --> ⊢ A 0 (p.ofLp 0) * A 1 (p.ofLp 1) * A 2 (p.ofLp 2) = …
  obtain h|h|h|h := fa5 F c l j (mem_range.1 m)
  --> h : ov j c 0 = 0
  · have : A 0 _ = 0 ∧ A 0 0 = 0 ∧ A 0 1 = 0 := z 0 h
    --> this : A 0 (p.ofLp 0) = 0 ∧ A 0 0 = 0 ∧ A 0 1 = 0
    simp [LI, lerp, bit, this]
  --> h : ov j c 1 = 0
  · have : A 1 _ = 0 ∧ A 1 0 = 0 ∧ A 1 1 = 0 := z 1 h
    --> this : A 1 (p.ofLp 1) = 0 ∧ A 1 0 = 0 ∧ A 1 1 = 0
    simp [LI, lerp, bit, this]
  --> h : ov j c 2 = 0
  · have : A 2 _ = 0 ∧ A 2 0 = 0 ∧ A 2 1 = 0 := z 2 h
    --> this : A 2 (p.ofLp 2) = 0 ∧ A 2 0 = 0 ∧ A 2 1 = 0
    simp [LI, lerp, bit, this]
  --> h : ∀ d < 3, ∀ e < 3, bx c d + bx c 3 ≤ hx j d + e * hx j 3 ∨ hx j d + e * hx j 3 ≤ bx c d
  have e (d) (n : d < 3) (i) : A d (p i) = lerp (p i) (A d 0) (A d 1) := by
    simp only [A, mul_zero, add_zero, mul_one]
    --> ⊢ HT (↑(hx j d)) (↑(hx j 3)) (↑(bx c d) + ↑(bx c 3) * p.ofLp i) = lerp (p.ofLp i) (HT ↑(hx j d) ↑(hx j 3) ↑(bx c d)) (HT (↑(hx j d)) (↑(hx j 3)) (↑(bx c d) + ↑(bx c 3)))
    exact HT_l (by nlinarith [u i]) (by nlinarith [u i]) fun e k => by exact_mod_cast h d n e k
  rw [e 0 (by omega), e 1 (by omega), e 2 (by omega)]; simp [LI, lerp, bit]; ring
lemma gr_p {c p} (l : c < nc) (u : p ∈ UC) : 0.000001 ≤ NI gr c p := LI_ge u fun k n => (fa6 F c l k n).1
lemma FF_c {c p} (l : c < nc) (u : p ∈ UC) : FF (LO c+hh c•p) = √(NI gr c p) := by rw [FF, GG_c F l u, SQ_e (gr_p F l u)]
lemma FF_2 {c p} (l : c < nc) (u : p ∈ UC) : FF (LO c+hh c•p)^2 = NI gr c p := by rw [FF_c F l u, Real.sq_sqrt (by linarith [gr_p F l u])]
lemma FF_d {c p} (l : c < nc) (u : p ∈ UC) (d : Fin 3) : D (ee d) FF (LO c+hh c•p)^2 ≤ LI (fun k => dg c k d^2/gr (cn c k)) p/4 := by
  have g : 0 < NI gr c p := by linarith [gr_p F l u]
  have n := (hh_p F l).ne'
  --> n : hh c ≠ 0
  trans LI (fun k => dg c k d) p^2/NI gr c p/4
  swap; gcongr 1; /-> ⊢ LI (fun k => dg c k ↑d) p ^ 2 / NI gr c p ≤ LI (fun k => dg c k ↑d ^ 2 / gr (cn c k)) p -/ exact LI_q u (fun k n => by linarith [(fa6 F c l k n).1]) g
  --> ⊢ D (ee d) FF (LO c + hh c • p) ^ 2 ≤ LI (fun k => dg c k ↑d) p ^ 2 / NI gr c p / 4
  by_cases df : DifferentiableAt ℝ FF (LO c+hh c•p)
  swap; simp [D, fderiv_zero_of_not_differentiableAt df]; /-> df : ¬DifferentiableAt ℝ FF (LO c + hh c • p)  ⊢ 0 ≤ LI (fun k => dg c k ↑d) p ^ 2 / NI gr c p / 4 -/ positivity
  --> df : DifferentiableAt ℝ FF (LO c + hh c • p)
  have a := (((hasDerivAt_id' (0:ℝ)).mul_const (LI (fun k => dg c k d) p)).const_add (NI gr c p)).sqrt (by simpa using g.ne')
  --> a : HasDerivAt (fun y => √(NI gr c p + y * LI (fun k => dg c k ↑d) p)) (1 * LI (fun k => dg c k ↑d) p / (2 * √(NI gr c p + 0 * LI (fun k => dg c k ↑d) p))) 0
  rw [D_line df (a.congr_of_eventuallyEq _)]
  --> ⊢ (1 * LI (fun k => dg c k ↑d) p / (2 * √(NI gr c p + 0 * LI (fun k => dg c k ↑d) p))) ^ 2 ≤ …
  · simp only [zero_mul, add_zero, div_pow, mul_pow, Real.sq_sqrt g.le]; apply le_of_eq; /-> ⊢ 1 ^ 2 * LI (fun k => dg c k ↑d) p ^ 2 / (2 ^ 2 * NI gr c p) = LI (fun k => dg c k ↑d) p ^ 2 / NI gr c p / 4 -/ ring
  --> ⊢ (fun t => FF (LO c + hh c • p + t • ee d)) =ᶠ[𝓝 0] fun y => √(NI gr c p + y * LI (fun k => dg c k ↑d) p)
  have k : Continuous fun t : ℝ => p+(t/hh c)•ee d := by fun_prop
  filter_upwards [(UC_o.preimage k).mem_nhds (x := 0) (by simpa)] with t m
  --> t : ℝ;  m : t ∈ (fun t => p + (t / hh c) • ee d) ⁻¹' UC
  --> ⊢ FF (LO c + hh c • p + t • ee d) = √(NI gr c p + t * LI (fun k => dg c k ↑d) p)
  rw [show LO c+hh c•p+t•ee d = LO c+hh c•(p+(t/hh c)•ee d) by rw [smul_add, smul_smul, mul_div_cancel₀ _ n, add_assoc], FF_c F l m]
  --> ⊢ √(NI gr c ((fun t => p + (t / hh c) • ee d) t)) = √(NI gr c p + t * LI (fun k => dg c k ↑d) p)
  simp only [NI, LI_line, dg, LI_d]; congr 1; /-> ⊢ LI (fun k => gr (cn c k)) p + t / hh c * LI (fun k => gr (cn c (sb k (↑d) 1)) - gr (cn c (sb k (↑d) 0))) p = LI (fun k => gr (cn c k)) p + t * (LI (fun k => gr (cn c (sb k (↑d) 1)) - gr (cn c (sb k (↑d) 0))) p / hh c) -/ ring
lemma FF_o {x} : Out x → FF x = √gE := fun ⟨d,h⟩ => by
  --> ⊢ FF x = √gE
  rw [FF, GG, sum_eq_zero, add_zero, SQ_e (fa7 F).1]
  --> ⊢ ∀ x_1 ∈ range nh, hco x_1 * (HX x_1 0 x * HX x_1 1 x * HX x_1 2 x) = 0
  intro j m
  --> j : ℕ;  m : j ∈ range nh  ⊢ hco j * (HX j 0 x * HX j 1 x * HX j 2 x) = 0
  have b := fa4 F j (mem_range.1 m) d d.2
  --> b : hx j ↑d + 2 * hx j 3 ≤ 32768
  rify at b
  --> b : ↑(hx j ↑d) + 2 * ↑(hx j 3) ≤ 32768
  have : HX j d x = 0 := HT_z ((lt_abs.1 h).symm.imp (fun _ => by linarith [(hx j d).cast_nonneg (α := ℝ)]) fun _ => by linarith)
  rcases f3 d with rfl|rfl|rfl <;> simp [this]
lemma good : ∀ᵐ x, ∃ c p, Loc x c p ∧ FF x^2*WW x+G1 FF x/2+mu ≤ NI wn c p := by
  filter_upwards [cover F] with x o
  --> x : Space;  o : x ∉ UN → Out x
  by_cases m : x ∈ UN
  --> m : x ∈ UN
  · obtain ⟨c,l,m⟩ := Set.mem_iUnion₂.1 m
    --> c : ℕ;  l : c ∈ range nc;  m : x ∈ CE c
    rw [mem_range] at l
    --> l : c < nc
    obtain ⟨p,u,rfl⟩ : ∃ p ∈ UC, x = LO c+hh c•p := ⟨_, m, by simp [(hh_p F l).ne']⟩
    --> ⊢ ∃ c_1 p_1, Loc (LO c + hh c • p) c_1 p_1 ∧ FF (LO c + hh c • p) ^ 2 * WW (LO c + hh c • p) + G1 FF (LO c + hh c • p) / 2 + mu ≤ NI wn c_1 p_1
    refine ⟨c, p, ⟨l.le, u, fun _ => rfl⟩, ?_⟩
    --> ⊢ FF (LO c + hh c • p) ^ 2 * WW (LO c + hh c • p) + G1 FF (LO c + hh c • p) / 2 + mu ≤ NI wn c p
    have g := gr_p F l u
    --> g : 1e-6 ≤ NI gr c p
    have e : LI (wg c 1) p = NI gr c p := rfl
    rw [FF_2 F l u, WW, PW_c F _ l u, sub_add_cancel, WC, e, max_eq_left g, mul_div_cancel₀ _ (by linarith)]
    --> ⊢ LI (wg c 0) p + G1 FF (LO c + hh c • p) / 2 + mu ≤ NI wn c p
    have d := sum_le_sum (s := univ) fun d _ => FF_d F l u d
    --> d : ∑ i, D (ee i) FF (LO c + hh c • p) ^ 2 ≤ ∑ i, LI (fun k => dg c k ↑i ^ 2 / gr (cn c k)) p / 4
    rw [← sum_div] at d
    --> d : ∑ i, D (ee i) FF (LO c + hh c • p) ^ 2 ≤ (∑ i, LI (fun k => dg c k ↑i ^ 2 / gr (cn c k)) p) / 4
    unfold wg; simp only [if_true, LI_sub, LI_k, LI_d, LI_sum, Finset.sum_range, G1, NI]; /-> ⊢ LI (fun k => wn (cn c k)) p - mu - (∑ i, LI (fun k => dg c k ↑i ^ 2 / gr (cn c k)) p) / 8 + (∑ k, D (ee k) FF (LO c + hh c • p) ^ 2) / 2 + mu ≤ LI (fun k => wn (cn c k)) p -/ linarith
  --> m : x ∉ UN
  have u : pt (1/2) (1/2) (1/2) ∈ UC := fun d => by rcases f3 d with rfl|rfl|rfl <;> norm_num
  refine ⟨nc, _, ⟨le_rfl, u, by simp⟩, le_trans ?_ (LI_ge u (fa7 F).2)⟩
  --> ⊢ FF x ^ 2 * WW x + G1 FF x / 2 + mu ≤ gE * (16 / 59 - II) + mu
  have e : FF =ᶠ[𝓝 x] fun _ => √gE := by
    obtain ⟨d,h⟩ := o m
    --> d : Fin 3;  h : 64 < |x.ofLp d|
    filter_upwards [(isOpen_lt continuous_const (by fun_prop : Continuous fun x : Space => |x d|)).mem_nhds h] with y k using FF_o F ⟨d,k⟩
  --> e : FF =ᶠ[𝓝 x] fun x => √gE
  simp [G1, D, e.fderiv_eq, FF_o F (o m), WW, PW_o _ m, Real.sq_sqrt (by linarith [(fa7 F).1] : 0 ≤ gE)]
lemma pair_ok {x y c e p q} (a : Loc x c p) (b : Loc y e q) (n : x ≠ y) : ∑ k ∈ range nr, NI (phi · k) c p*NI (phi · k) e q+NI al c p+NI al e q ≤ (FF x^2+FF y^2)/‖x-y‖ := by
  wlog w : e ≤ c generalizing x y c e p q
  --> this : ∀ {x y : Space} {c e : ℕ} {p q : Space}, Loc x c p → Loc y e q → x ≠ y → e ≤ c → ∑ k ∈ range nr, NI (fun x => phi x k) c p * NI (fun x => phi x k) e q + NI al c p + NI al e q ≤ (FF x ^ 2 + FF y ^ 2) / ‖x - y‖
  --> w : ¬e ≤ c
  · have := this b a n.symm (by omega)
    --> this : ∑ k ∈ range nr, NI (fun x => phi x k) e q * NI (fun x => phi x k) c p + NI al e q + NI al c p ≤ (FF y ^ 2 + FF x ^ 2) / ‖y - x‖
    rw [norm_sub_rev, add_comm (FF y^2), sum_congr rfl fun _ _ => mul_comm _ _] at this; /-> this : ∑ x ∈ range nr, NI (fun x_1 => phi x_1 x) c p * NI (fun x_1 => phi x_1 x) e q + NI al e q + NI al c p ≤ (FF x ^ 2 + FF y ^ 2) / ‖x - y‖ -/ linarith
  --> w : e ≤ c
  obtain ⟨l,u,a⟩ := a
  --> l : c ≤ nc;  u : p ∈ UC;  a : c < nc → x = LO c + hh c • p
  obtain ⟨m,v,b⟩ := b
  --> m : e ≤ nc;  v : q ∈ UC;  b : e < nc → y = LO e + hh e • q
  have k (i j) : ∑ k ∈ range nr, phi i k*phi j k+al i+al j ≤ KK i j/65536 := by
    have h : ∑ k ∈ range nr, ph i k*ph j k ≤ 65536*KK i j+pb i+pb j := by unfold KK; /-> ⊢ ∑ k ∈ range nr, ph i k * ph j k ≤ 65536 * ((∑ k ∈ range nr, ph i k * ph j k + 65535 - (pb i + pb j)) / 65536) + pb i + pb j -/ omega
    have e : ∑ k ∈ range nr, phi i k*phi j k+∑ k ∈ range nr, (16*phi i k+128)+∑ k ∈ range nr, (16*phi j k+128) = (∑ k ∈ range nr, (ph i k:ℝ)*ph j k)/4294967296 := by
      simp only [← sum_add_distrib, sum_div, phi]; /-> ⊢ ∑ x ∈ range nr, ((↑(ph i x) / 65536 - 16) * (↑(ph j x) / 65536 - 16) + (16 * (↑(ph i x) / 65536 - 16) + 128) + (16 * (↑(ph j x) / 65536 - 16) + 128)) = ∑ i_1 ∈ range nr, ↑(ph i i_1) * ↑(ph j i_1) / 4294967296 -/ exact sum_congr rfl fun _ _ => by ring
    rify at h; unfold al; /-> h : ∑ x ∈ range nr, ↑(ph i x) * ↑(ph j x) ≤ 65536 * ↑(KK i j) + ↑(pb i) + ↑(pb j)  ⊢ ∑ k ∈ range nr, phi i k * phi j k + (∑ k ∈ range nr, (16 * phi i k + 128) - ↑(pb i) / 4294967296) + (∑ k ∈ range nr, (16 * phi j k + 128) - ↑(pb j) / 4294967296) ≤ ↑(KK i j) / 65536 -/ linarith
  have h := LI_le u fun i _ => LI_le v fun j _ => k (cn c i) (cn e j)
  --> h : LI (fun i => LI (fun j => ∑ k ∈ range nr, phi (cn c i) k * phi (cn e j) k + al (cn c i) + al (cn e j)) q) p ≤ LI (fun i => LI (fun j => ↑(KK (cn c i) (cn e j)) / 65536) q) p
  simp only [LI_add, LI_sum, LI_m, LI_r, LI_k, LI_d] at h
  --> h : ∑ x ∈ range nr, LI (fun k => phi (cn c k) x) p * LI (fun k => phi (cn e k) x) q + LI (fun k => al (cn c k)) p + LI (fun k => al (cn e k)) q ≤ LI (fun k => LI (fun k_1 => ↑(KK (cn c k) (cn e k_1))) q) p / 65536
  refine h.trans ?_
  --> ⊢ LI (fun k => LI (fun k_1 => ↑(KK (cn c k) (cn e k_1))) q) p / 65536 ≤ (FF x ^ 2 + FF y ^ 2) / ‖x - y‖
  clear h k
  obtain rfl|l := l.eq_or_lt
  --> w : e ≤ nc;  l : nc ≤ nc;  a : nc < nc → x = LO nc + hh nc • p
  --> ⊢ LI (fun k => LI (fun k_1 => ↑(KK (cn nc k) (cn e k_1))) q) p / 65536 ≤ (FF x ^ 2 + FF y ^ 2) / ‖x - y‖
  · rw [LI_cg u fun i s => LI_cg v fun j t => congrArg Nat.cast (fa14 F e (by omega) i s j t)]
    --> ⊢ LI (fun i => LI (fun j => ↑0) q) p / 65536 ≤ (FF x ^ 2 + FF y ^ 2) / ‖x - y‖
    simp only [LI_k, Nat.cast_zero, zero_div]; /-> ⊢ 0 ≤ (FF x ^ 2 + FF y ^ 2) / ‖x - y‖ -/ positivity
  --> l : c < nc
  have m : e < nc := by omega
  have h := LI_pair u v (fun i j => KK (cn c i) (cn e j)) (bx c) (bx e) (fun k => gi (cn c k)) (fun k => gi (cn e k)) (bx c 3) (bx e 3) (by
    --> ⊢ ∀ k < 8, ∀ l < 8, ∑ d, mm (KK (cn c k) (cn e l)) (bx c ↑d + bx c 3 * bit k ↑d) (bx e ↑d + bx e 3 * bit l ↑d) (bx c 3) (bx e 3) (KK (cn c (sb k (↑d) 0)) (cn e l)) (KK (cn c (sb k (↑d) 1)) (cn e l)) (KK (cn c k) (cn e (sb l (↑d) 0))) (KK (cn c k) (cn e (sb l (↑d) 1))) ^ 2 ≤ (gi (cn c k) + gi (cn e l)) ^ 2
    have := fa15 F c l e (by omega)
    --> this : pair c e = 1
    have q {P : Prop} {d : Decidable P} (h : (@ite ℕ P d 1 0) = 1) : P := by by_contra n; /-> n : ¬P  ⊢ False -/ simp [n] at h
    unfold Numerics.pair at this
    --> this : (have v := fun k l => KK (cn c k) (cn e l); have f := fun k l d => sqn (mm (v k l) (cx c k d) (cx e l d) (bx c 3) (bx e 3) (v (sb k d 0) l) (v (sb k d 1) l) (v k (sb l d 0)) (v k (sb l d 1))); if ∀ k < 8, ∀ l < 8, f k l 0 + f k l 1 + f k l 2 ≤ sqn (gi (cn c k) + gi (cn e l)) then 1 else 0) = 1
    replace this := q this
    simp only [sqn, cx] at this
    simp only [Fin.sum_univ_three, pow_two]; exact this)
  --> h : ∑ d, (4 * LI (fun k => LI (fun l => ↑(KK (cn c k) (cn e l))) q) p * (↑(bx c ↑d) + ↑(bx c 3) * p.ofLp d - (↑(bx e ↑d) + ↑(bx e 3) * q.ofLp d))) ^ 2 ≤ (LI (fun k => ↑(gi (cn c k))) p + LI (fun k => ↑(gi (cn e k))) q) ^ 2
  have g {c p} (l : c < nc) (u : p ∈ UC) : 0 ≤ LI (fun k => gi (cn c k)) p ∧ LI (fun k => gi (cn c k)) p ≤ 67108864*FF (LO c+hh c•p)^2 := by
    rw [FF_2 F l u, NI, ← LI_m]; /-> ⊢ 0 ≤ LI (fun k => ↑(gi (cn c k))) p ∧ LI (fun k => ↑(gi (cn c k))) p ≤ LI (fun k => 67108864 * gr (cn c k)) p -/ exact ⟨LI_ge u fun _ _ => by positivity, LI_le u fun k n => (fa6 F c l k n).2.1⟩
  have g1 := g l u
  --> g1 : 0 ≤ LI (fun k => ↑(gi (cn c k))) p ∧ LI (fun k => ↑(gi (cn c k))) p ≤ 67108864 * FF (LO c + hh c • p) ^ 2
  have g2 := g m v
  --> g2 : 0 ≤ LI (fun k => ↑(gi (cn e k))) q ∧ LI (fun k => ↑(gi (cn e k))) q ≤ 67108864 * FF (LO e + hh e • q) ^ 2
  rw [← a l] at g1; rw [← b m] at g2
  --> g1 : 0 ≤ LI (fun k => ↑(gi (cn c k))) p ∧ LI (fun k => ↑(gi (cn c k))) p ≤ 67108864 * FF x ^ 2
  --> g2 : 0 ≤ LI (fun k => ↑(gi (cn e k))) q ∧ LI (fun k => ↑(gi (cn e k))) q ≤ 67108864 * FF y ^ 2
  generalize LI (fun i => LI (fun j => KK (cn c i) (cn e j)) q) p = K at *
  --> K : ℝ;  h : ∑ d, (4 * K * …) ^ 2 ≤ …  ⊢ K / 65536 ≤ (FF x ^ 2 + FF y ^ 2) / ‖x - y‖
  have r : 1024*K*‖x-y‖ ≤ _ := le_of_sq_le_sq (le_trans (le_of_eq (by
    --> ⊢ (1024 * K * ‖x - y‖) ^ 2 = ∑ d, (4 * K * (↑(bx c ↑d) + ↑(bx c 3) * p.ofLp d - (↑(bx e ↑d) + ↑(bx e 3) * q.ofLp d))) ^ 2
    rw [mul_pow, nsq, a l, b m, Fin.sum_univ_three]
    simp only [PiLp.sub_apply, PiLp.add_apply, PiLp.smul_apply, smul_eq_mul, LO_a, lo, hh]; ring)) h) (add_nonneg g1.1 g2.1)
  --> r : 1024 * K * ‖x - y‖ ≤ LI (fun k => ↑(gi (cn c k))) p + LI (fun k => ↑(gi (cn e k))) q
  rw [le_div_iff₀ (norm_pos_iff.2 (sub_ne_zero.2 n))]; /-> ⊢ K / 65536 * ‖x - y‖ ≤ FF x ^ 2 + FF y ^ 2 -/ linarith
lemma pr_ok : ∀ᵐ x : Cf 17, 17*mu ≤ ∑ i, (FF (x i)^2*(rep i x-WW (x i))-G1 FF (x i)/2) := by
  have a : ∀ᵐ x : Cf 17, ∀ i, _ := ae_all_iff.2 fun i : Fin 17 => (Measure.tendsto_eval_ae_ae (μ := fun _ => volume) (i := i)).eventually (good F)
  --> a : ∀ᵐ (x : Cf 17), ∀ (i : Fin 17), ∃ c p, Loc (Function.eval i x) c p ∧ FF (Function.eval i x) ^ 2 * WW (Function.eval i x) + G1 FF (Function.eval i x) / 2 + mu ≤ NI wn c p
  have b : ∀ᵐ x : Cf 17, ∀ i j, i ≠ j → x i ≠ x j := by
    refine ae_all_iff.2 fun i => ae_all_iff.2 fun j => ae_all_iff.2 fun n => ?_
    --> i j : Fin 17;  n : i ≠ j  ⊢ ∀ᵐ (a : Cf 17), a i ≠ a j
    refine measure_eq_zero_iff_ae_notMem.1 (Measure.addHaar_submodule volume (LinearMap.eqLocus (LinearMap.proj i : Cf 17 →ₗ[ℝ] Space) (LinearMap.proj j)) fun h => ?_)
    --> h : (LinearMap.proj i).eqLocus (LinearMap.proj j) = ⊤  ⊢ False
    have := Submodule.eq_top_iff'.1 h (Pi.single i (ee 0))
    --> this : Pi.single i (ee 0) ∈ (LinearMap.proj i).eqLocus (LinearMap.proj j)
    simp [n.symm, ee] at this
  filter_upwards [a, b] with x a b
  --> x : Cf 17
  --> a : ∀ (i : Fin 17), ∃ c p, Loc (Function.eval i x) c p ∧ FF (Function.eval i x) ^ 2 * WW (Function.eval i x) + G1 FF (Function.eval i x) / 2 + mu ≤ NI wn c p
  --> b : ∀ (i j : Fin 17), i ≠ j → x i ≠ x j
  choose c p L w using a
  --> a : ∀ᵐ (x : Cf 17), …;  c : Fin 17 → ℕ;  p : Fin 17 → Space
  --> L : ∀ (i : Fin 17), Loc (Function.eval i x) (c i) (p i)
  --> w : ∀ (i : Fin 17), FF (Function.eval i x) ^ 2 * WW (Function.eval i x) + G1 FF (Function.eval i x) / 2 + mu ≤ NI wn (c i) (p i)
  let P (i k) := NI (phi · k) (c i) (p i)
  let A (i) := NI al (c i) (p i)
  have h (i j) : ∑ k ∈ range nr, P i k*P j k+A i+A j ≤ FF (x i)^2*‖x i-x j‖⁻¹+FF (x j)^2*‖x j-x i‖⁻¹+if i = j then ∑ k ∈ range nr, P i k^2+2*A i else 0 := by
    split_ifs with e
    --> e : i = j  ⊢ … ≤ … + (∑ k ∈ range nr, P i k ^ 2 + 2 * A i)
    · simp [e, pow_two]; /-> ⊢ ∑ x ∈ range nr, P j x * P j x + A j + A j ≤ ∑ x ∈ range nr, P j x * P j x + 2 * A j -/ linarith
    --> e : ¬i = j
    --> ⊢ ∑ k ∈ range nr, P i k * P j k + A i + A j ≤ FF (x i) ^ 2 * ‖x i - x j‖⁻¹ + FF (x j) ^ 2 * ‖x j - x i‖⁻¹ + 0
    · rw [norm_sub_rev (x j), add_zero, ← add_mul]; /-> ⊢ ∑ k ∈ range nr, P i k * P j k + A i + A j ≤ (FF (x i) ^ 2 + FF (x j) ^ 2) * ‖x i - x j‖⁻¹ -/ exact pair_ok F (L i) (L j) (b i j e)
  have s := sum_le_sum (s := univ) fun i _ => sum_le_sum (s := univ) fun j _ => h i j
  --> s : ∑ i, ∑ i_1, (∑ k ∈ range nr, P i k * P i_1 k + A i + A i_1) ≤ ∑ i, ∑ i_1, (FF (x i) ^ 2 * ‖x i - x i_1‖⁻¹ + FF (x i_1) ^ 2 * ‖x i_1 - x i‖⁻¹ + if i = i_1 then ∑ k ∈ range nr, P i k ^ 2 + 2 * A i else 0)
  have z : 0 ≤ ∑ i, ∑ j, ∑ k ∈ range nr, P i k*P j k := by
    simp only [sum_comm (t := range nr) (s := (univ : Finset (Fin 17))), ← sum_mul_sum]; /-> ⊢ 0 ≤ ∑ x ∈ range nr, (∑ i, P i x) * ∑ i, P i x -/ exact sum_nonneg fun _ _ => mul_self_nonneg _
  have v (i) : FF (x i)^2*WW (x i)+G1 FF (x i)/2+mu ≤ 16*A i-(∑ k ∈ range nr, P i k^2)/2 := by
    refine (w i).trans ?_
    --> ⊢ NI wn (c i) (p i) ≤ 16 * A i - (∑ k ∈ range nr, P i k ^ 2) / 2
    simp only [A, P, NI, wn, LI_sub, LI_m, LI_d, LI_sum]; gcongr 3 with k
    --> k : ℕ;  a✝ : k ∈ range nr
    --> ⊢ LI (fun k_1 => phi (cn (c i) k_1) k) (p i) ^ 2 ≤ LI (fun k_1 => phi (cn (c i) k_1) k ^ 2) (p i)
    simpa [LI_k] using LI_q (v := fun l => phi (cn (c i) l) k) (w := fun _ => 1) (L i).2.1 (by simp) (by simp [LI_k])
  have t := sum_le_sum (s := univ) fun i _ => v i
  --> t : ∑ i, (FF (x i) ^ 2 * WW (x i) + G1 FF (x i) / 2 + mu) ≤ ∑ i, (16 * A i - (∑ k ∈ range nr, P i k ^ 2) / 2)
  simp only [sum_add_distrib] at s
  --> s : ∑ x, ∑ x_1, ∑ k ∈ range nr, P x k * P x_1 k + ∑ x, ∑ x_1, A x + ∑ x, ∑ x, A x ≤ ∑ x_1, ∑ x_2, FF (x x_1) ^ 2 * ‖x x_1 - x x_2‖⁻¹ + ∑ x_1, ∑ x_2, FF (x x_2) ^ 2 * ‖x x_2 - x x_1‖⁻¹ + ∑ x, ∑ x_1, if x = x_1 then ∑ k ∈ range nr, P x k ^ 2 + 2 * A x else 0
  rw [sum_comm (f := fun i j => FF (x j)^2*‖x j-x i‖⁻¹)] at s
  --> s : … ≤ … + ∑ y, ∑ x_1, FF (x y) ^ 2 * ‖x y - x x_1‖⁻¹ + …
  simp only [rep, mul_sub, sum_ite_eq, mem_univ, if_true, sum_add_distrib, sum_sub_distrib, sum_const, card_univ, Fintype.card_fin, nsmul_eq_mul, ← mul_sum, ← sum_div, Nat.cast_ofNat] at s t ⊢
  --> s : … + 17 * ∑ i, A i + 17 * ∑ i, A i ≤ ∑ x_1, FF (x x_1) ^ 2 * ∑ i, ‖x x_1 - x i‖⁻¹ + ∑ x_1, FF (x x_1) ^ 2 * ∑ i, ‖x x_1 - x i‖⁻¹ + (∑ x, ∑ k ∈ range nr, P x k ^ 2 + 2 * ∑ i, A i)
  --> t : ∑ x_1, FF (x x_1) ^ 2 * WW (x x_1) + (∑ i, G1 FF (x i)) / 2 + 17 * mu ≤ 16 * ∑ i, A i - (∑ i, ∑ k ∈ range nr, P i k ^ 2) / 2
  --> ⊢ 17 * mu ≤ ∑ x_1, FF (x x_1) ^ 2 * ∑ j, ‖x x_1 - x j‖⁻¹ - ∑ x_1, FF (x x_1) ^ 2 * WW (x x_1) - (∑ i, G1 FF (x i)) / 2
  linarith
lemma final : GE 16 8-GE 17 9 < II := by
  refine upper FF_ap (ob_ok F) WW_b AK_b (AK_i F) (lt_of_le_of_lt ?_ (fa8 F)) (pr_ok F)
  --> ⊢ 2 * ∑ k ∈ range nk, ∫ (x : Space), FF x ^ 2 * (AK k x * AK k x) ≤ 2 * ∑ k ∈ range nk, ∑ c ∈ range nc, hh c ^ 3 * (ak k c ^ 2 * ((∑ l ∈ range 8, gr (cn c l)) / 8))
  gcongr 2 with k
  --> k : ℕ;  a✝ : k ∈ range nk
  --> ⊢ ∫ (x : Space), FF x ^ 2 * (AK k x * AK k x) ≤ ∑ c ∈ range nc, hh c ^ 3 * (ak k c ^ 2 * ((∑ l ∈ range 8, gr (cn c l)) / 8))
  simp only [mul_left_comm (FF _^2)]
  --> ⊢ ∫ (x : Space), AK k x * (FF x ^ 2 * AK k x) ≤ …
  by_cases i : Integrable fun x => AK k x*(FF x^2*AK k x)
  --> i : Integrable (fun x => AK k x * (FF x ^ 2 * AK k x)) volume
  · rw [AK_e F k i]; refine sum_le_sum fun c m => le_of_eq ?_
    --> c : ℕ;  m : c ∈ range nc
    --> ⊢ hh c ^ 3 * (ak k c * AV fun p => FF (LO c + hh c • p) ^ 2 * AK k (LO c + hh c • p)) = …
    rw [AV_cg (g := fun p => ak k c*LI (fun l => gr (cn c l)) p) fun p u => by rw [FF_2 F (mem_range.1 m) u, AK, PW_c F _ (mem_range.1 m) u, mul_comm, NI], AV_m, LI_av]; /-> ⊢ hh c ^ 3 * (ak k c * (ak k c * ((∑ k ∈ range 8, gr (cn c k)) / 8))) = … -/ ring
  --> i : ¬Integrable (fun x => AK k x * (FF x ^ 2 * AK k x)) volume
  rw [integral_undef i]; refine sum_nonneg fun c m => ?_
  --> c : ℕ;  m : c ∈ range nc  ⊢ 0 ≤ hh c ^ 3 * (ak k c ^ 2 * ((∑ l ∈ range 8, gr (cn c l)) / 8))
  have := hh_p F (mem_range.1 m)
  --> this : 0 < hh c
  have : 0 ≤ ∑ l ∈ range 8, gr (cn c l) := sum_nonneg fun l n => by linarith [(fa6 F c (mem_range.1 m) l (mem_range.1 n)).1]
  positivity
end
end EA

end
end
theorem main : Facts → Claim (0) ∧ ¬Claim (1.2521) := fun F =>
  ⟨show (0:ℝ) ≤ EA.GE 16 8 - EA.GE 17 9 from sub_nonneg.2 EA.lower, not_le.2 (lt_of_lt_of_le (EA.final F) (EA.fa0 F))⟩
```
